# LiHeB₂H⁺: spin 3/2 and given symmetry: bounds proved in Lean

## Problem

I want rigorous lower and upper bounds on the lowest energy, in hartree, of the cluster LiHeB₂H⁺, among states with total spin 3/2 and a wave function that is even under (x, y, z) → (x, y, -z). The Hamiltonian is the nonrelativistic Coulomb one, with fixed point nuclei, and the energy includes their repulsion. The Lean file below gives their positions in bohr.

## Result

The exact value is between -62.87370 and -60.01263. The bounds differ by 4.6% of the size of the lower one.

## The claim in Lean 4

```lean
import Mathlib

open MeasureTheory

abbrev Space := EuclideanSpace ℝ (Fin 3)

/-- `N` quantum particles: their masses, their potential energy, and a condition on their wave function. -/
structure Particles (N : ℕ) where
  mass : Fin N → ℝ
  potential : (Fin N → Space) → ℝ
  Allowed : ((Fin N → Space) → ℝ) → Prop

def Particles.IsState {N : ℕ} (S : Particles N) (ψ : (Fin N → Space) → ℝ) : Prop :=
  ContDiff ℝ (⊤ : ℕ∞) ψ ∧ HasCompactSupport ψ ∧ S.Allowed ψ ∧ ∫ x, ψ x ^ 2 = 1

noncomputable def kinetic {N : ℕ} (mass : Fin N → ℝ) (ψ : (Fin N → Space) → ℝ)
    (x : Fin N → Space) : ℝ :=
  ∑ i, ∑ k, fderiv ℝ ψ x (Pi.single i (EuclideanSpace.single k 1)) ^ 2 / (2 * mass i)

noncomputable def Particles.energy {N : ℕ} (S : Particles N) (ψ : (Fin N → Space) → ℝ) : ℝ :=
  ∫ x, (kinetic S.mass ψ x + S.potential x * ψ x ^ 2)

noncomputable def Particles.groundEnergy {N : ℕ} (S : Particles N) : ℝ :=
  sInf (S.energy '' {ψ | S.IsState ψ})

/-- The Pauli principle for electrons, of which the first `up` have spin up and the rest spin down. -/
def Pauli {N : ℕ} (up : ℕ) (ψ : (Fin N → Space) → ℝ) : Prop :=
  ∀ i j : Fin N, i ≠ j → (i.val < up ↔ j.val < up) → ∀ x, ψ (x ∘ Equiv.swap i j) = -ψ x

/-- The Coulomb energy of electrons at `x`, among nuclei given as (charge, position). -/
noncomputable def coulomb {N : ℕ} (nuclei : List (ℝ × Space)) (x : Fin N → Space) : ℝ :=
  ∑ i, ((∑ j ∈ Finset.Iio i, 1 / ‖x i - x j‖) - (nuclei.map fun n => n.1 / ‖x i - n.2‖).sum)

/-- The Coulomb repulsion of the nuclei, with each pair counted once. -/
noncomputable def nuclearRepulsion : List (ℝ × Space) → ℝ
  | [] => 0
  | n :: rest => (rest.map fun m => n.1 * m.1 / ‖n.2 - m.2‖).sum + nuclearRepulsion rest

/-- `N` electrons, `up` of them with spin up, among fixed nuclei. -/
noncomputable def molecule (N up : ℕ) (nuclei : List (ℝ × Space)) : Particles N where
  mass _ := 1
  potential x := coulomb nuclei x + nuclearRepulsion nuclei
  Allowed := Pauli up

/-- The same particles, with a further condition on their wave function. -/
def Particles.restrict {N : ℕ} (S : Particles N) (P : ((Fin N → Space) → ℝ) → Prop) : Particles N :=
  { S with Allowed := fun ψ => S.Allowed ψ ∧ P ψ }

/-- The same particles, with `V` added to their potential energy. -/
def Particles.perturb {N : ℕ} (S : Particles N) (V : (Fin N → Space) → ℝ) : Particles N :=
  { S with potential := fun x => S.potential x + V x }

/-- The energy levels, by the min-max principle. They are counted from 0, with multiplicity. -/
noncomputable def Particles.level {N : ℕ} (S : Particles N) (k : ℕ) : ℝ :=
  sInf {E | ∃ ψ : Fin (k + 1) → (Fin N → Space) → ℝ, ∀ c : Fin (k + 1) → ℝ, ∑ a, c a ^ 2 = 1 →
    S.IsState (∑ a, c a • ψ a) ∧ S.energy (∑ a, c a • ψ a) ≤ E}

noncomputable def mean {N : ℕ} (f ψ : (Fin N → Space) → ℝ) : ℝ :=
  ∫ x, f x * ψ x ^ 2

/-- The value of `A` in the ground state, or its least value if there are several: the lower limit of
`A ψ` as the energy of `ψ` tends to the lowest. -/
noncomputable def Particles.groundValue {N : ℕ} (S : Particles N) (A : ((Fin N → Space) → ℝ) → ℝ) : ℝ :=
  sSup {a | ∃ ε > 0, ∀ ψ, S.IsState ψ → S.energy ψ ≤ S.groundEnergy + ε → a ≤ A ψ}

/-- Fock's condition that the spin can't be raised. With `Pauli up`, it makes the total spin exactly `up - N / 2`. -/
def PureSpin {N : ℕ} (up : ℕ) (ψ : (Fin N → Space) → ℝ) : Prop :=
  ∀ j : Fin N, up ≤ j.val → ∀ x, ψ x = ∑ i : Fin N with i.val < up, ψ (x ∘ Equiv.swap i j)

/-- Applying `g` to all the positions at once multiplies `ψ` by `s`. -/
def HasSign {N : ℕ} (g : Space → Space) (s : ℝ) (ψ : (Fin N → Space) → ℝ) : Prop :=
  ∀ x, ψ (g ∘ x) = s * ψ x

noncomputable def nuclei : List (ℝ × Space) :=
  [(5, !₂[1.71, 1.252, 0]), (5, !₂[-1.253, 0.278, 0]), (3, !₂[-5.254, -0.991, 0]),
   (1, !₂[3.82, 1.984, 0]), (2, !₂[4.83, -3.33, 0])]

noncomputable def states : Particles 15 :=
  (molecule 15 9 nuclei).restrict fun ψ =>
    PureSpin 9 ψ ∧
    HasSign (fun r => !₂[r 0, r 1, -r 2]) 1 ψ

noncomputable def quantity : ℝ :=
  states.groundEnergy

def Claim (bound : ℝ) : Prop :=
  bound ≤ quantity
```

## Numerical facts

These assertions were checked in ball arithmetic. The proof assumes them, as the proposition `Facts` about exact real numbers, with their definitions in the namespace `Numerics`. A body of `...` stands for an array in the certificate.

```python
# Left out here: 97 repetitive lines, which define qm_gauss_derivative, qm_gauss_coefficient, qm_boys_down, qm_hermite_coulomb, qm_expansion, qm_product, qm_overlap, qm_slopes, qm_triple, qm_oscillator, qm_cell, qm_below_gaussian and more.

so0 = 0
sn0 = 6947
so1 = 6947
sn1 = 2278
so2 = 9225
sn2 = 990
NK = 13
def pa0(i: Nat) -> Real:
    ...

def nX(a: Nat, k: Nat) -> Real:
    return (1.71 if a == 0 else -1.253 if a == 1 else -5.254 if a == 2 else 3.82 if a == 3 else 4.83) if k == 0 else (1.252 if a == 0 else 0.278 if a == 1 else -0.991 if a == 2 else 1.984 if a == 3 else -3.33) if k == 1 else 0

def pc0(i: Nat, j: Nat) -> Real:
    ...

def atom(i: Nat) -> Nat:
    ...

@table(NP, 3)
def pc(i: Nat, k: Nat) -> Real:
    return nX(atom(i), k) if atom(i) < 5 else pc0(i, k)

def sa0(i: Nat) -> Real:
    ...

def sc(i: Nat) -> Real:
    ...

def pl0(i: Nat, j: Nat) -> Nat:
    ...

def dA0(i: Nat) -> Nat:
    ...

def dB(i: Nat) -> Nat:
    ...

def sid(i: Nat) -> Nat:
    ...

def rep(i: Nat) -> Nat:
    ...

def sl(i: Nat) -> Nat:
    ...

def pid0(i: Nat, j: Nat) -> Nat:
    ...

@table(NP)
def pa(i: Nat) -> Real:
    return 0 if i == 0 else max(pa0(i), 1e-20)

def pl(i: Nat, k: Nat) -> Nat:
    return 0 if i < NU + NS else pl0(i, k)

def dA(d: Nat) -> Nat:
    return dA0(d) + 1

def sa(i: Nat) -> Real:
    return abs(sa0(i))

@table(ND)
def dp(d: Nat) -> Real:
    return pa(dA(d)) + pa(dB(d))

@table(ND, 3)
def dc(d: Nat, k: Nat) -> Real:
    return (pa(dA(d)) * pc(dA(d), k) + pa(dB(d)) * pc(dB(d), k)) / dp(d)

@table(ND, 3)
def dl(d: Nat, k: Nat) -> Nat:
    return pl(dA(d), k) + pl(dB(d), k)

@table(ND, 3, 5)
def dE(d: Nat, k: Nat, t: Nat) -> Real:
    return qm_product(pa(dA(d)), pc(dA(d), k), pl(dA(d), k), pa(dB(d)), pc(dB(d), k), pl(dB(d), k), t)

@table(ND, 3, 5)
def dF(d: Nat, k: Nat, t: Nat) -> Real:
    return (-1) ** t * dE(d, k, t)

def dal(d: Nat, e: Nat) -> Real:
    return dp(d) * dp(e) / (dp(d) + dp(e))

def dR(d: Nat, e: Nat) -> Real:
    return (dc(d, 0) - dc(e, 0)) ** 2 + (dc(d, 1) - dc(e, 1)) ** 2 + (dc(d, 2) - dc(e, 2)) ** 2

rpi = sqrt(pi)
cpi = 2 * pi ** 2
small = 0.00317
def bz(x: Real) -> Real:
    return erf(sqrt(x)) / sqrt(x) * rpi / 2 if small < x else boys(0, x)

def bup(n: Nat, x: Real, e: Real, b: Real) -> Real:
    return b if n == 0 else ((2 * real(n - 1) + 1) * bup(n - 1, x, e, b) - e) / (2 * x)

def bn(n: Nat, x: Real, b: Real) -> Real:
    return b if n == 0 else bup(n, x, exp(-x), b) if small < x else boys(n, x)

def bzs(s: Nat, t: Nat) -> Real:
    return bz(dal(rep(s), rep(t)) * dR(rep(s), rep(t)))

@table((sn0 + 1) // 2, sn0 + 1)
def B0T(i: Nat, j: Nat) -> Real:
    return bzs(so0 + (i if j <= i else sn0 - 1 - i), so0 + (j if j <= i else sn0 - j))

def B0(s: Nat, t: Nat) -> Real:
    i = s - so0 if s - so0 < (sn0 + 1) // 2 else sn0 - 1 - (s - so0)
    j = t - so0 if s - so0 < (sn0 + 1) // 2 else sn0 - (t - so0)
    return B0T(i, j) if so0 + (i if j <= i else sn0 - 1 - i) == s and so0 + (j if j <= i else sn0 - j) == t else bzs(s, t)

@table((sn2 + 1) // 2, sn2 + 1)
def B2T(i: Nat, j: Nat) -> Real:
    return bzs(so2 + (i if j <= i else sn2 - 1 - i), so2 + (j if j <= i else sn2 - j))

def B2(s: Nat, t: Nat) -> Real:
    i = s - so2 if s - so2 < (sn2 + 1) // 2 else sn2 - 1 - (s - so2)
    j = t - so2 if s - so2 < (sn2 + 1) // 2 else sn2 - (t - so2)
    return B2T(i, j) if so2 + (i if j <= i else sn2 - 1 - i) == s and so2 + (j if j <= i else sn2 - j) == t else bzs(s, t)

def fC(d: Nat, e: Nat, n: Nat, b: Real) -> Real:
    a = dal(d, e)
    return cpi * sqrt(pi / (dp(d) + dp(e))) / (dp(d) * dp(e)) * ((-2 * a) ** n * bn(n, a * dR(d, e), b))

def fG(d: Nat, e: Nat, n: Nat) -> Real:
    a = dal(d, e)
    r = dR(d, e)
    def f(j: Nat) -> Real:
        g = a * sa(j) / (a + sa(j))
        return sqrt(pi / (a + sa(j))) ** 3 * ((-2 * g) ** n * exp(-g * r))
    return sqrt(pi / (dp(d) + dp(e))) ** 3 * sum(sc(k) * f(k) for k in range(NK))

def fD(m: Nat, s: Nat, t: Nat, n: Nat) -> Real:
    return fG(rep(s), rep(t), n) if m == 1 else fC(rep(s), rep(t), n, B0(s, t) if m == 0 else B2(s, t))

def fZ(m: Nat, s: Nat, t: Nat, n: Nat) -> Real:
    return fD(m, s, t, n) if n <= sl(s) + sl(t) else 0

@table((sn0 + 1) // 2, sn0 + 1, 5)
def F0T(i: Nat, j: Nat, n: Nat) -> Real:
    return fZ(0, so0 + (i if j <= i else sn0 - 1 - i), so0 + (j if j <= i else sn0 - j), n)

def F0(s: Nat, t: Nat, n: Nat) -> Real:
    i = s - so0 if s - so0 < (sn0 + 1) // 2 else sn0 - 1 - (s - so0)
    j = t - so0 if s - so0 < (sn0 + 1) // 2 else sn0 - (t - so0)
    return F0T(i, j, n) if so0 + (i if j <= i else sn0 - 1 - i) == s and so0 + (j if j <= i else sn0 - j) == t else fZ(0, s, t, n)

@table((sn1 + 1) // 2, sn1 + 1, 9)
def F1T(i: Nat, j: Nat, n: Nat) -> Real:
    return fZ(1, so1 + (i if j <= i else sn1 - 1 - i), so1 + (j if j <= i else sn1 - j), n)

def F1(s: Nat, t: Nat, n: Nat) -> Real:
    i = s - so1 if s - so1 < (sn1 + 1) // 2 else sn1 - 1 - (s - so1)
    j = t - so1 if s - so1 < (sn1 + 1) // 2 else sn1 - (t - so1)
    return F1T(i, j, n) if so1 + (i if j <= i else sn1 - 1 - i) == s and so1 + (j if j <= i else sn1 - j) == t else fZ(1, s, t, n)

@table((sn2 + 1) // 2, sn2 + 1, 9)
def F2T(i: Nat, j: Nat, n: Nat) -> Real:
    return fZ(2, so2 + (i if j <= i else sn2 - 1 - i), so2 + (j if j <= i else sn2 - j), n)

def F2(s: Nat, t: Nat, n: Nat) -> Real:
    i = s - so2 if s - so2 < (sn2 + 1) // 2 else sn2 - 1 - (s - so2)
    j = t - so2 if s - so2 < (sn2 + 1) // 2 else sn2 - (t - so2)
    return F2T(i, j, n) if so2 + (i if j <= i else sn2 - 1 - i) == s and so2 + (j if j <= i else sn2 - j) == t else fZ(2, s, t, n)

def fT(m: Nat, s: Nat, t: Nat, n: Nat) -> Real:
    return (F0(s, t, n) if m == 0 else F1(s, t, n) if m == 1 else F2(s, t, n)) if n <= sl(s) + sl(t) else fD(m, s, t, n)

def axc(d: Nat, e: Nat, k: Nat, i: Nat) -> Real:
    x = dc(d, k) - dc(e, k)
    return sum(dE(d, k, t) * sum(0 if t + u < i or 2 * i < t + u else dF(e, k, u) * qm_gauss_coefficient(t + u, i, x) for u in range(dl(e, k) + 1)) for t in range(dl(d, k) + 1))

def er(m: Nat, d: Nat, e: Nat) -> Real:
    @table(dl(d, 1) + dl(e, 1) + 1)
    def Y(u: Nat) -> Real:
        return axc(d, e, 1, u)
    @table(dl(d, 2) + dl(e, 2) + 1)
    def Z(u: Nat) -> Real:
        return axc(d, e, 2, u)
    return sum(axc(d, e, 0, i) * sum(Y(j) * sum(Z(k) * fT(m, sid(d), sid(e), i + j + k) for k in range(dl(d, 2) + dl(e, 2) + 1)) for j in range(dl(d, 1) + dl(e, 1) + 1)) for i in range(dl(d, 0) + dl(e, 0) + 1))

def ers(m: Nat, d: Nat, e: Nat) -> Real:
    return er(m, d, e) if sid(e) <= sid(d) else er(m, e, d)

def pid(a: Nat, b: Nat) -> Nat:
    return pid0(a, b) % ND

def pok(a: Nat, b: Nat) -> Nat:
    return 1 if ((dA(pid(a, b)) == a and dB(pid(a, b)) == b) or (dA(pid(a, b)) == b and dB(pid(a, b)) == a)) else 0

def same(a: Nat, b: Nat) -> Nat:
    return 1 if (pa(a) == pa(b) and atom(a) == atom(b) and all(pc0(a, k) == pc0(b, k) for k in range(3))) else 0

assert all(same(dA(rep(sid(d))), dA(d)) == 1 and same(dB(rep(sid(d))), dB(d)) == 1 for d in range(ND))
def ovl(a: Nat, b: Nat) -> Real:
    return prod(qm_overlap(pa(a), pc(a, k), pl(a, k), pa(b), pc(b, k), pl(b, k)) for k in range(3))

def kin(a: Nat, b: Nat) -> Real:
    return sum(prod(qm_slopes(pa(a), pc(a, k), pl(a, k), pa(b), pc(b, k), pl(b, k)) if k == j else qm_overlap(pa(a), pc(a, k), pl(a, k), pa(b), pc(b, k), pl(b, k)) for k in range(3)) for j in range(3))

def trp(m: Nat, a: Nat, b: Nat) -> Real:
    return prod(qm_triple(pa(a), pc(a, k), pl(a, k), pa(b), pc(b, k), pl(b, k), pa(m), pc(m, k), pl(m, k)) for k in range(3))

def nZ(a: Nat) -> Real:
    return 5 if a < 2 else 3 if a == 2 else 1 if a == 3 else 2

def nu1(c: Nat, a: Nat, b: Nat) -> Real:
    return 2 * pi / (pa(a) + pa(b)) * sum(qm_product(pa(a), pc(a, 0), pl(a, 0), pa(b), pc(b, 0), pl(b, 0), t) * sum(qm_product(pa(a), pc(a, 1), pl(a, 1), pa(b), pc(b, 1), pl(b, 1), u) * sum(qm_product(pa(a), pc(a, 2), pl(a, 2), pa(b), pc(b, 2), pl(b, 2), v) * qm_hermite_coulomb(pa(a) + pa(b), t, u, v, (pa(a) * pc(a, 0) + pa(b) * pc(b, 0)) / (pa(a) + pa(b)) - nX(c, 0), (pa(a) * pc(a, 1) + pa(b) * pc(b, 1)) / (pa(a) + pa(b)) - nX(c, 1), (pa(a) * pc(a, 2) + pa(b) * pc(b, 2)) / (pa(a) + pa(b)) - nX(c, 2)) for v in range(pl(a, 2) + pl(b, 2) + 1)) for u in range(pl(a, 1) + pl(b, 1) + 1)) for t in range(pl(a, 0) + pl(b, 0) + 1))

def nuc(a: Nat, b: Nat) -> Real:
    return sum(nZ(c) * nu1(c, a, b) for c in range(5))

ENN = sum(sum(nZ(a) * nZ(b) / sqrt(sum((nX(a, k) - nX(b, k)) ** 2 for k in range(3))) for b in range(a)) for a in range(5))

oL = 1939
nL = 141
ML = 64
doL = 11634
dnL = 10011
oU = 2080
nU = 80
MU = 54
doU = 21645
dnU = 3240
def CL(i: Nat, j: Nat) -> Real:
    ...

def CV(i: Nat, j: Nat) -> Real:
    ...

def parL(i: Nat) -> Nat:
    ...

def parU(i: Nat) -> Nat:
    ...

@table(nL, nL)
def SL(a: Nat, b: Nat) -> Real:
    return ovl(oL + a, oL + b)

@table(nU, nU)
def SU(a: Nat, b: Nat) -> Real:
    return ovl(oU + a, oU + b)

@table(MU, nU)
def SV(i: Nat, p: Nat) -> Real:
    return sum(SU(p, q) * CV(i, q) for q in range(nU))

@table(MU, MU)
def WU(i: Nat, j: Nat) -> Real:
    return sum(CV(j, p) * SV(i, p) for p in range(nU)) - sum(WU(k, j) * WU(k, i) / WU(k, k) for k in range(i))

@table(MU, nU)
def CU(i: Nat, p: Nat) -> Real:
    return (CV(i, p) - sum(WU(k, i) / sqrt(WU(k, k)) * CU(k, p) for k in range(i))) / sqrt(WU(i, i))

def gz(m: Nat, d: Nat, e: Nat) -> Real:
    return 0 if (dl(d, 2) + dl(e, 2)) % 2 == 1 and pc(dA(d), 2) == 0 and pc(dB(d), 2) == 0 and pc(dA(e), 2) == 0 and pc(dB(e), 2) == 0 else ers(m, d, e)

@table(nL)
def zpL(a: Nat) -> Nat:
    return pl(oL + a, 2)

def CmL(p: Nat, a: Nat) -> Real:
    return CL(p, a) if zpL(a) % 2 == parL(p) else 0

@table((dnL + 1) // 2, dnL + 1)
def GGLT(i: Nat, j: Nat) -> Real:
    return gz(1, doL + (i if j <= i else dnL - 1 - i), doL + (j if j <= i else dnL - j))

def GGL(s: Nat, t: Nat) -> Real:
    i = s - doL if s - doL < (dnL + 1) // 2 else dnL - 1 - (s - doL)
    j = t - doL if s - doL < (dnL + 1) // 2 else dnL - (t - doL)
    return GGLT(i, j) if doL + (i if j <= i else dnL - 1 - i) == s and doL + (j if j <= i else dnL - j) == t else gz(1, s, t)

def G0L(d: Nat, e: Nat) -> Real:
    return GGL(d, e) if e <= d else GGL(e, d)

def t1L(a: Nat, b: Nat, c: Nat, p: Nat) -> Real:
    d = pid(oL + a, oL + b)
    return 0 if (zpL(a) + zpL(b) + (zpL(c) + parL(p))) % 2 == 1 else sum(CL(p, x) * G0L(d, pid(oL + c, oL + x)) if zpL(x) % 2 == parL(p) else 0 for x in range(nL))

@table((nL + 1) // 2, nL + 1, nL, ML)
def T1LT(i: Nat, j: Nat, c: Nat, p: Nat) -> Real:
    return t1L(0 + (i if j <= i else nL - 1 - i), 0 + (j if j <= i else nL - j), c, p)

def T1L(s: Nat, t: Nat, c: Nat, p: Nat) -> Real:
    i = s - 0 if s - 0 < (nL + 1) // 2 else nL - 1 - (s - 0)
    j = t - 0 if s - 0 < (nL + 1) // 2 else nL - (t - 0)
    return T1LT(i, j, c, p) if 0 + (i if j <= i else nL - 1 - i) == s and 0 + (j if j <= i else nL - j) == t else t1L(s, t, c, p)

def t2L(a: Nat, b: Nat, p: Nat, q: Nat) -> Real:
    return 0 if p < q else 0 if (zpL(a) + zpL(b) + (parL(p) + parL(q))) % 2 == 1 else sum(CL(q, x) * T1L(a, b, x, p) if zpL(x) % 2 == parL(q) else 0 for x in range(nL))

@table((nL + 1) // 2, nL + 1, ML, ML)
def T2LT(i: Nat, j: Nat, p: Nat, q: Nat) -> Real:
    return t2L(0 + (i if j <= i else nL - 1 - i), 0 + (j if j <= i else nL - j), p, q)

def T2L(s: Nat, t: Nat, p: Nat, q: Nat) -> Real:
    i = s - 0 if s - 0 < (nL + 1) // 2 else nL - 1 - (s - 0)
    j = t - 0 if s - 0 < (nL + 1) // 2 else nL - (t - 0)
    return T2LT(i, j, p, q) if 0 + (i if j <= i else nL - 1 - i) == s and 0 + (j if j <= i else nL - j) == t else t2L(s, t, p, q)

def t3L(p: Nat, q: Nat, a: Nat, r: Nat) -> Real:
    return 0 if (parL(p) + parL(q) + (zpL(a) + parL(r))) % 2 == 1 else sum(CL(r, x) * (T2L(a, x, p, q) if x <= a else T2L(x, a, p, q)) if zpL(x) % 2 == parL(r) else 0 for x in range(nL))

@table((ML + 1) // 2, ML + 1, nL, ML)
def T3LT(i: Nat, j: Nat, a: Nat, r: Nat) -> Real:
    return t3L(0 + (i if j <= i else ML - 1 - i), 0 + (j if j <= i else ML - j), a, r)

def T3L(s: Nat, t: Nat, a: Nat, r: Nat) -> Real:
    i = s - 0 if s - 0 < (ML + 1) // 2 else ML - 1 - (s - 0)
    j = t - 0 if s - 0 < (ML + 1) // 2 else ML - (t - 0)
    return T3LT(i, j, a, r) if 0 + (i if j <= i else ML - 1 - i) == s and 0 + (j if j <= i else ML - j) == t else t3L(s, t, a, r)

def t4L(p: Nat, q: Nat, r: Nat, u: Nat) -> Real:
    return 0 if (parL(p) + parL(q) + (parL(r) + parL(u))) % 2 == 1 else sum(CL(u, x) * T3L(p, q, x, r) if zpL(x) % 2 == parL(u) else 0 for x in range(nL))

@table((ML + 1) // 2, ML + 1, ML, ML)
def T4LT(i: Nat, j: Nat, r: Nat, u: Nat) -> Real:
    return t4L(0 + (i if j <= i else ML - 1 - i), 0 + (j if j <= i else ML - j), r, u)

def T4L(s: Nat, t: Nat, r: Nat, u: Nat) -> Real:
    i = s - 0 if s - 0 < (ML + 1) // 2 else ML - 1 - (s - 0)
    j = t - 0 if s - 0 < (ML + 1) // 2 else ML - (t - 0)
    return T4LT(i, j, r, u) if 0 + (i if j <= i else ML - 1 - i) == s and 0 + (j if j <= i else ML - j) == t else t4L(s, t, r, u)

def moL(p: Nat, q: Nat, r: Nat, s: Nat) -> Real:
    return T4L(p, q, r, s) if q <= p else T4L(q, p, r, s)

assert all(pc(oL + a, 2) == 0 and all(pok(oL + a, oL + b) == 1 for b in range(nL)) for a in range(nL))
@table(nU)
def zpU(a: Nat) -> Nat:
    return pl(oU + a, 2)

def CmU(p: Nat, a: Nat) -> Real:
    return CU(p, a) if zpU(a) % 2 == parU(p) else 0

@table((dnU + 1) // 2, dnU + 1)
def GGUT(i: Nat, j: Nat) -> Real:
    return gz(2, doU + (i if j <= i else dnU - 1 - i), doU + (j if j <= i else dnU - j))

def GGU(s: Nat, t: Nat) -> Real:
    i = s - doU if s - doU < (dnU + 1) // 2 else dnU - 1 - (s - doU)
    j = t - doU if s - doU < (dnU + 1) // 2 else dnU - (t - doU)
    return GGUT(i, j) if doU + (i if j <= i else dnU - 1 - i) == s and doU + (j if j <= i else dnU - j) == t else gz(2, s, t)

def G0U(d: Nat, e: Nat) -> Real:
    return GGU(d, e) if e <= d else GGU(e, d)

def t1U(a: Nat, b: Nat, c: Nat, p: Nat) -> Real:
    d = pid(oU + a, oU + b)
    return 0 if (zpU(a) + zpU(b) + (zpU(c) + parU(p))) % 2 == 1 else sum(CU(p, x) * G0U(d, pid(oU + c, oU + x)) if zpU(x) % 2 == parU(p) else 0 for x in range(nU))

@table((nU + 1) // 2, nU + 1, nU, MU)
def T1UT(i: Nat, j: Nat, c: Nat, p: Nat) -> Real:
    return t1U(0 + (i if j <= i else nU - 1 - i), 0 + (j if j <= i else nU - j), c, p)

def T1U(s: Nat, t: Nat, c: Nat, p: Nat) -> Real:
    i = s - 0 if s - 0 < (nU + 1) // 2 else nU - 1 - (s - 0)
    j = t - 0 if s - 0 < (nU + 1) // 2 else nU - (t - 0)
    return T1UT(i, j, c, p) if 0 + (i if j <= i else nU - 1 - i) == s and 0 + (j if j <= i else nU - j) == t else t1U(s, t, c, p)

def t2U(a: Nat, b: Nat, p: Nat, q: Nat) -> Real:
    return 0 if p < q else 0 if (zpU(a) + zpU(b) + (parU(p) + parU(q))) % 2 == 1 else sum(CU(q, x) * T1U(a, b, x, p) if zpU(x) % 2 == parU(q) else 0 for x in range(nU))

@table((nU + 1) // 2, nU + 1, MU, MU)
def T2UT(i: Nat, j: Nat, p: Nat, q: Nat) -> Real:
    return t2U(0 + (i if j <= i else nU - 1 - i), 0 + (j if j <= i else nU - j), p, q)

def T2U(s: Nat, t: Nat, p: Nat, q: Nat) -> Real:
    i = s - 0 if s - 0 < (nU + 1) // 2 else nU - 1 - (s - 0)
    j = t - 0 if s - 0 < (nU + 1) // 2 else nU - (t - 0)
    return T2UT(i, j, p, q) if 0 + (i if j <= i else nU - 1 - i) == s and 0 + (j if j <= i else nU - j) == t else t2U(s, t, p, q)

def t3U(p: Nat, q: Nat, a: Nat, r: Nat) -> Real:
    return 0 if (parU(p) + parU(q) + (zpU(a) + parU(r))) % 2 == 1 else sum(CU(r, x) * (T2U(a, x, p, q) if x <= a else T2U(x, a, p, q)) if zpU(x) % 2 == parU(r) else 0 for x in range(nU))

@table((MU + 1) // 2, MU + 1, nU, MU)
def T3UT(i: Nat, j: Nat, a: Nat, r: Nat) -> Real:
    return t3U(0 + (i if j <= i else MU - 1 - i), 0 + (j if j <= i else MU - j), a, r)

def T3U(s: Nat, t: Nat, a: Nat, r: Nat) -> Real:
    i = s - 0 if s - 0 < (MU + 1) // 2 else MU - 1 - (s - 0)
    j = t - 0 if s - 0 < (MU + 1) // 2 else MU - (t - 0)
    return T3UT(i, j, a, r) if 0 + (i if j <= i else MU - 1 - i) == s and 0 + (j if j <= i else MU - j) == t else t3U(s, t, a, r)

def t4U(p: Nat, q: Nat, r: Nat, u: Nat) -> Real:
    return 0 if (parU(p) + parU(q) + (parU(r) + parU(u))) % 2 == 1 else sum(CU(u, x) * T3U(p, q, x, r) if zpU(x) % 2 == parU(u) else 0 for x in range(nU))

@table((MU + 1) // 2, MU + 1, MU, MU)
def T4UT(i: Nat, j: Nat, r: Nat, u: Nat) -> Real:
    return t4U(0 + (i if j <= i else MU - 1 - i), 0 + (j if j <= i else MU - j), r, u)

def T4U(s: Nat, t: Nat, r: Nat, u: Nat) -> Real:
    i = s - 0 if s - 0 < (MU + 1) // 2 else MU - 1 - (s - 0)
    j = t - 0 if s - 0 < (MU + 1) // 2 else MU - (t - 0)
    return T4UT(i, j, r, u) if 0 + (i if j <= i else MU - 1 - i) == s and 0 + (j if j <= i else MU - j) == t else t4U(s, t, r, u)

def moU(p: Nat, q: Nat, r: Nat, s: Nat) -> Real:
    return T4U(p, q, r, s) if q <= p else T4U(q, p, r, s)

assert all(pc(oU + a, 2) == 0 and all(pok(oU + a, oU + b) == 1 for b in range(nU)) for a in range(nU))
assert all(0 < WU(i, i) and all(zpU(a) % 2 == parU(i) or CU(i, a) == 0 for a in range(nU)) for i in range(MU))

NL = 8
NM = 705
NR = 980000
def cl(i: Nat, j: Nat) -> Real:
    ...

def cu(i: Nat, j: Nat) -> Real:
    ...

def oq(i: Nat, j: Nat) -> Real:
    ...

def la0(i: Nat) -> Real:
    ...

def lc0(i: Nat) -> Real:
    ...

def cs(i: Nat) -> Real:
    ...

def prm(i: Nat) -> Real:
    ...

def blo(i: Nat, j: Nat) -> Real:
    ...

def bhi(i: Nat, j: Nat) -> Real:
    ...

def mesh(i: Nat) -> Real:
    ...

def bax(i: Nat) -> Nat:
    ...

kap = prm(0)
shf = prm(1)
eta = prm(2)
hep = 1 / 32768
def la(l: Nat) -> Real:
    return abs(la0(l))

def lc(l: Nat) -> Real:
    return abs(lc0(l))

def cv(m: Nat) -> Real:
    return sum(lc(l) * oq(l, m) for l in range(NL)) + (kap if m == 0 else 0)

def cL(m: Nat) -> Real:
    return sum(cl(a, m) for a in range(5))

@table(NU)
def cU(m: Nat) -> Real:
    return cL(m) - cv(m)

def c3(m: Nat) -> Real:
    return cU(m) + 9 * (sum(cu(a, m) for a in range(5)) - cL(m))

@table(2, NU + NS)
def cw(w: Nat, m: Nat) -> Real:
    return (-c3(m) if m < NU else cs(m - NU)) if w == 0 else ((eta if m == 0 else 0) if m < NU else -(cs(m - NU) / pa(m)))

def tlo(m: Nat, l0: Real, h0: Real, l1: Real, h1: Real, l2: Real, h2: Real) -> Real:
    return pa(m) * (max(0, max(l0 - pc(m, 0), pc(m, 0) - h0)) ** 2 + max(0, max(l1 - pc(m, 1), pc(m, 1) - h1)) ** 2 + max(0, max(l2 - pc(m, 2), pc(m, 2) - h2)) ** 2)

def thi(m: Nat, l0: Real, h0: Real, l1: Real, h1: Real, l2: Real, h2: Real) -> Real:
    return pa(m) * (max(h0 - pc(m, 0), pc(m, 0) - l0) ** 2 + max(h1 - pc(m, 1), pc(m, 1) - l1) ** 2 + max(h2 - pc(m, 2), pc(m, 2) - l2) ** 2) + hep

@table(2, 4096, NU + NS)
def near(w: Nat, g: Nat, m: Nat) -> Nat:
    return 1 if 0.000113 < abs(cw(w, m)) * exp(-tlo(m, blo(g + 4096, 0), bhi(g + 4096, 0), blo(g + 4096, 1), bhi(g + 4096, 1), blo(g + 4096, 2), bhi(g + 4096, 2))) else 0

@table(2, 4096)
def far(w: Nat, g: Nat) -> Real:
    return sum(0 if near(w, g, m) == 1 else min(0, cw(w, m)) * exp(-tlo(m, blo(g + 4096, 0), bhi(g + 4096, 0), blo(g + 4096, 1), bhi(g + 4096, 1), blo(g + 4096, 2), bhi(g + 4096, 2))) for m in range(NU + NS))

def slo(c: Real, l: Real, h: Real, t: Real) -> Real:
    return c * (exp(-h) - exp(-l)) / (h - l) if c < 0 else -c * exp(-t) if h < t + 2.0137 else 0

def val(c: Real, l: Real, t: Real, b: Real) -> Real:
    return c * exp(-l) + b * (t - l) if c < 0 else -b

def tat(m: Nat, z0: Real, z1: Real, z2: Real) -> Real:
    return pa(m) * ((z0 - pc(m, 0)) ** 2 + (z1 - pc(m, 1)) ** 2 + (z2 - pc(m, 2)) ** 2)

def leaf(w: Nat, g: Nat, l0: Real, h0: Real, l1: Real, h1: Real, l2: Real, h2: Real) -> Real:
    z0 = (l0 + h0) / 2
    z1 = (l1 + h1) / 2
    z2 = (l2 + h2) / 2
    @table(NU + NS)
    def L(m: Nat) -> Real:
        return tlo(m, l0, h0, l1, h1, l2, h2) if near(w, g, m) == 1 else 0
    @table(NU + NS)
    def T(m: Nat) -> Real:
        return tat(m, z0, z1, z2) if near(w, g, m) == 1 else 0
    @table(NU + NS)
    def Bs(m: Nat) -> Real:
        return slo(cw(w, m), L(m), thi(m, l0, h0, l1, h1, l2, h2), T(m)) if near(w, g, m) == 1 else 0
    return far(w, g) + sum(val(cw(w, m), L(m), T(m), Bs(m)) if near(w, g, m) == 1 else 0 for m in range(NU + NS)) - ((h0 - l0) * abs(sum(Bs(m) * pa(m) * (z0 - pc(m, 0)) if near(w, g, m) == 1 else 0 for m in range(NU + NS))) + (h1 - l1) * abs(sum(Bs(m) * pa(m) * (z1 - pc(m, 1)) if near(w, g, m) == 1 else 0 for m in range(NU + NS))) + (h2 - l2) * abs(sum(Bs(m) * pa(m) * (z2 - pc(m, 2)) if near(w, g, m) == 1 else 0 for m in range(NU + NS)))) + min(0, sum(Bs(m) * pa(m) if near(w, g, m) == 1 else 0 for m in range(NU + NS))) * ((h0 - l0) ** 2 + (h1 - l1) ** 2 + (h2 - l2) ** 2) / 4

def cov(n: Nat, w: Nat, g: Nat, l0: Real, h0: Real, l1: Real, h1: Real, l2: Real, h2: Real) -> Nat:
    return 0 if n == 0 else 1 if (0 == 0 if 0 < leaf(w, g, l0, h0, l1, h1, l2, h2) else (cov(n - 1, w, g, l0, (l0 + h0) / 2, l1, h1, l2, h2) == 1 and cov(n - 1, w, g, (l0 + h0) / 2, h0, l1, h1, l2, h2) == 1) if h1 - l1 <= h0 - l0 and h2 - l2 <= h0 - l0 else (cov(n - 1, w, g, l0, h0, l1, (l1 + h1) / 2, l2, h2) == 1 and cov(n - 1, w, g, l0, h0, (l1 + h1) / 2, h1, l2, h2) == 1) if h2 - l2 <= h1 - l1 else (cov(n - 1, w, g, l0, h0, l1, h1, l2, (l2 + h2) / 2) == 1 and cov(n - 1, w, g, l0, h0, l1, h1, (l2 + h2) / 2, h2) == 1)) else 0

assert all(all(cov(90, w, g, blo(g + 4096, 0), bhi(g + 4096, 0), blo(g + 4096, 1), bhi(g + 4096, 1), blo(g + 4096, 2), bhi(g + 4096, 2)) == 1 for w in range(2)) for g in range(4096))
assert all(g == 0 or (bax(g) < 3 and blo(2 * g + 1, bax(g)) <= bhi(2 * g, bax(g)) and all(blo(2 * g, k) == blo(g, k) and bhi(2 * g + 1, k) == bhi(g, k) and (k == bax(g) or (bhi(2 * g, k) == bhi(g, k) and blo(2 * g + 1, k) == blo(g, k))) for k in range(3))) for g in range(4096))
assert all(blo(1, k) == -128 and bhi(1, k) == 128 and all(abs(pc(m, k)) <= 28 for m in range(NU + NS)) for k in range(3))
assert all(0 <= sum(cw(w, m) if m == 0 else min(0, cw(w, m)) * exp(-(pa(m) * 10000)) for m in range(NU + NS)) for w in range(2))

def rP(a: Nat, k: Nat, y: Real, z: Real, u: Real, v: Real, r: Real, R: Real) -> Real:
    return qm_below_poles(y, z, 4, r, R, k) + sum(qm_below_gaussian(u * cl(a, m + 1) + v * cu(a, m + 1), pa(m + 1), 4, r, R, k) for m in range(NU - 1))

assert all(all(cl(a, 0) <= rP(a, 0, 0, nZ(a), -1, 0, mesh(i), mesh(i + 1)) + sum(min(0, rP(a, k + 1, 0, nZ(a), -1, 0, mesh(i), mesh(i + 1))) for k in range(4)) for a in range(5)) for i in range(NM))
assert all(all(-cu(a, 0) <= rP(a, 0, hep, -nZ(a), 0, 1, mesh(i), mesh(i + 1)) + sum(min(0, rP(a, k + 1, hep, -nZ(a), 0, 1, mesh(i), mesh(i + 1))) for k in range(4)) for a in range(5)) for i in range(NM))
assert mesh(0) == 0 and mesh(NM) == 0
assert all(all((cl(a, m + 1) == 0 and cu(a, m + 1) == 0) or atom(m + 1) == a for m in range(NU - 1)) for a in range(5))
assert all(all(oq(l, m) == 0 or pa(m) == la(l) for m in range(NU)) for l in range(NL))
def rg(i: Nat) -> Real:
    return 0 if i == 0 or i == NR else 0.004 * (exp(i / 56000) - 1)

def sP(k: Nat, r: Real, R: Real) -> Real:
    return sum(qm_below_gaussian(sc(j + 1), sa(j + 1), 2, r, R, k) for j in range(NK - 1))

def sLo(r: Real, R: Real) -> Real:
    return sP(0, r, R) + sum(min(0, sP(k + 1, r, R)) for k in range(2))

def wLo(r: Real, R: Real) -> Real:
    return (1 / R if r < R else 0) + shf - sum(lc(l) * exp(-la(l) * r ** 2) for l in range(NL))

def cell(r: Real, R: Real) -> Nat:
    x = sLo(r, R) + sc(0)
    return 1 if (0 <= r and 0 < x and 1 <= x * wLo(r, R)) else 0

assert all(rg(i) < rg(i + 1) and cell(rg(i), rg(i + 1)) == 1 for i in range(NR - 1))
assert cell(rg(NR - 1), 0) == 1
assert sa(0) == 0

NX = 174
NF = NS + NX + nL
def Ki(i: Nat, j: Nat) -> Real:
    ...

def he(i: Nat, j: Nat) -> Real:
    ...

tht = 1 / 2 - eta / 2 - 180 * hep
def xi(a: Nat) -> Nat:
    return NU + (NS + a)

@table(NX, NX)
def KX(a: Nat, b: Nat) -> Real:
    return kin(xi(a), xi(b))

@table(NU)
def c1(m: Nat) -> Real:
    return cU(m) - 9 / 8 * cL(m)

@table(NX, NX)
def AX(a: Nat, b: Nat) -> Real:
    return KX(a, b) / 2 - 9 / 8 * nuc(xi(a), xi(b)) - sum(0 if c1(m) == 0 else c1(m) * trp(m, xi(a), xi(b)) for m in range(NU))

def wt(i: Nat, m: Nat) -> Real:
    return cU(m) if NS <= i and i < NS + NX else 1 if m == 0 else 0

@table(NF, NU)
def wz(i: Nat, m: Nat) -> Nat:
    return 0 if wt(i, m) == 0 else 1

@table(NF, NX)
def bF(i: Nat, a: Nat) -> Real:
    return sum(0 if wz(i, m) == 0 else wt(i, m) * trp(m, NU + i, xi(a)) for m in range(NU))

def dFF(i: Nat, j: Nat) -> Real:
    return sum(0 if wz(i, m) == 0 else wt(i, m) * sum(0 if wz(j, n) == 0 else wt(j, n) * ers(0, pid(NU + i, m), pid(NU + j, n)) for n in range(NU)) for m in range(NU))

@table(NF, NF)
def DF(i: Nat, j: Nat) -> Real:
    return dFF(i, j) if j <= i else 0

@table(NF, NX)
def KB(j: Nat, a: Nat) -> Real:
    return sum(Ki(a, b) * bF(j, b) for b in range(NX))

def dS(j: Nat) -> Real:
    return cs(j) * sqrt(pa(NU + j) / pi) ** 3

def tX(i: Nat, j: Nat) -> Real:
    return bF(i, j - NS) if NS + NX <= i and (NS <= j and j < NS + NX) else 0

@table(NF, NF)
def NN(i: Nat, j: Nat) -> Real:
    return (AX(i - NS, j - NS) if (NS <= i and i < NS + NX) and (NS <= j and j < NS + NX) else 0) + (1 / dS(i) if i == j and i < NS else 0) - tX(i, j) - tX(j, i) - ((DF(i, j) if j <= i else DF(j, i)) / (4 * pi) - sum(bF(i, a) * KB(j, a) for a in range(NX))) / tht

def LL(a: Nat, j: Nat) -> Real:
    return -NN(NS + NX + a, j)

@table(NF, ML)
def LC(j: Nat, p: Nat) -> Real:
    return sum(CmL(p, a) * LL(a, j) for a in range(nL))

@table(NF, ML)
def LH(j: Nat, p: Nat) -> Real:
    return sum(he(p, q) * LC(j, q) for q in range(ML))

@table(1, NX, NX)
def kSt(c: Nat, b: Nat, a: Nat) -> Real:
    return KX(a, b) if a < NX and b < NX else 0

def kZ0(c: Nat, a: Nat, b: Nat) -> Real:
    return Ki(a, b)

@table(1, NX, NX)
def kZs(c: Nat, a: Nat, b: Nat) -> Real:
    return (kZ0(c, a, b) + kZ0(c, b, a)) / 2 if a < NX and b < NX else 0

@table(1, NX, NX)
def kZS(c: Nat, b: Nat, a: Nat) -> Real:
    return sum(kZs(c, a, k) * kSt(c, b, k) for k in range(NX)) if a < NX and b < NX else 0

def kR(c: Nat, a: Nat, b: Nat) -> Real:
    return sum(kSt(c, a, k) * kZS(c, b, k) for k in range(NX))

assert all(psd(NX, lambda i, j: kSt(c, j, i) - (2 * kR(c, i, j) if j < i else kR(c, i, j) + 1e-20 if i == j else 0)) for c in range(1))
assert 0 < tht and oL == NU + (NS + NX)
assert all(0 < cs(j) for j in range(NS))
assert all(all(wz(i, m) == 0 or pok(NU + i, m) == 1 for m in range(NU)) for i in range(NF))
assert psd(NX, lambda a, b: KX(a, b) - (1e-20 if a == b else 0))
assert psd(nL, lambda a, b: LL(a, NS + NX + b) - (1e-20 if a == b else 0))
assert psd(NF, lambda i, j: NN(i, j) + 2 * (LL(i - (NS + NX), j) if NS + NX <= i else 0) - sum(LC(i, p) * LH(j, p) for p in range(ML)))

def rs(i: Nat, j: Nat, k: Nat) -> Real:
    ...

def rho(i: Nat, j: Nat) -> Real:
    ...

def XM(i: Nat, j: Nat) -> Real:
    ...

def LD(i: Nat) -> Nat:
    ...

def lof(i: Nat, j: Nat, k: Nat) -> Nat:
    ...

def rk(i: Nat, j: Nat) -> Nat:
    ...

def bn4(i: Nat) -> Nat:
    ...

def ia(i: Nat, j: Nat) -> Nat:
    ...

def ib(i: Nat, j: Nat) -> Nat:
    ...

def pos(i: Nat, j: Nat) -> Nat:
    ...

def pp(p: Nat, q: Nat) -> Nat:
    return (parL(p) + parL(q)) % 2

@table(3, ML, ML)
def lsum(w: Nat, p: Nat, q: Nat) -> Nat:
    return sum(LD(lof(w, p, q) + k) for k in range(rk(w, pp(p, q))))

def GM(w: Nat, p: Nat, q: Nat, r: Nat, s: Nat) -> Real:
    a = lof(w, p, q)
    b = lof(w, r, s)
    n = rk(w, pp(p, q))
    return rs(w, p, q) * rs(w, r, s) * (real(sum(LD(a + k) * LD(b + k) for k in range(n)) + n * 1073741824) - real(32768 * (lsum(w, p, q) + lsum(w, r, s)))) if pp(p, q) == pp(r, s) else 0

@table(ML, ML, ML, ML)
def YY(p: Nat, q: Nat, r: Nat, s: Nat) -> Real:
    return GM(0, p, r, s, q) - 2 * GM(1, p, s, r, q) - GM(1, p, r, s, q) + GM(2, r, s, p, q) - (XM(p, r) if q == s else 0)

def ZZ(p: Nat, q: Nat, r: Nat, s: Nat) -> Real:
    return YY(p, q, r, s) + YY(q, p, s, r)

@table(ML, ML)
def GR(p: Nat, q: Nat) -> Real:
    return sum(sum((GM(0, p, q, r, s) + GM(0, r, s, p, q)) * rho(r, s) for s in range(ML)) for r in range(ML))

def hY(p: Nat, q: Nat) -> Real:
    return sum(GM(0, p, k, q, k) + 3 * GM(1, p, k, q, k) - 2 * GM(2, k, q, k, p) - 2 * GM(2, q, k, p, k) + GM(2, k, q, p, k) + GM(2, q, k, k, p) for k in range(ML)) - GR(p, q) + 14 * XM(p, q)

cY = sum(sum(GR(p, q) * rho(p, q) / 2 + 4 * GM(2, p, q, p, q) - 2 * GM(2, p, q, q, p) for q in range(ML)) for p in range(ML))
def sgn(a: Nat, b: Nat) -> Real:
    return 1 if b <= a else -1

def dgw(a: Nat, b: Nat) -> Real:
    return 1 / 4 if a == b else 1 / 2

def cls(a: Nat, b: Nat) -> Nat:
    return pp(a, b) + (0 if b <= a else 2)

def tS(a: Nat, b: Nat, c: Nat, d: Nat) -> Real:
    return (1 + sgn(a, b) * sgn(c, d)) * moL(a, c, b, d) + (sgn(a, b) + sgn(c, d)) * moL(a, d, b, c)

def tZ(a: Nat, b: Nat, c: Nat, d: Nat) -> Real:
    return dgw(a, b) * ((1 + sgn(a, b) * sgn(c, d)) * ZZ(a, b, c, d) + (sgn(a, b) + sgn(c, d)) * ZZ(a, b, d, c)) * dgw(c, d)

NB = 1225
@table(4, NB, NB)
def zSt(c: Nat, b: Nat, a: Nat) -> Real:
    return tS(ia(c, a), ib(c, a), ia(c, b), ib(c, b)) if a < bn4(c) and b < bn4(c) else 0

def zZ0(c: Nat, a: Nat, b: Nat) -> Real:
    return tZ(ia(c, a), ib(c, a), ia(c, b), ib(c, b))

@table(4, NB, NB)
def zZs(c: Nat, a: Nat, b: Nat) -> Real:
    return (zZ0(c, a, b) + zZ0(c, b, a)) / 2 if a < bn4(c) and b < bn4(c) else 0

@table(4, NB, NB)
def zZS(c: Nat, b: Nat, a: Nat) -> Real:
    return sum(zZs(c, a, k) * zSt(c, b, k) for k in range(bn4(c))) if a < bn4(c) and b < bn4(c) else 0

def zR(c: Nat, a: Nat, b: Nat) -> Real:
    return sum(zSt(c, a, k) * zZS(c, b, k) for k in range(bn4(c)))

assert all(psd(bn4(c), lambda i, j: zSt(c, j, i) - (2 * zR(c, i, j) if j < i else zR(c, i, j) + 1e-20 if i == j else 0)) for c in range(4))
assert all(all(ia(c, k) < ML and ib(c, k) < ML and cls(ia(c, k), ib(c, k)) == c and pos(ia(c, k), ib(c, k)) == k for k in range(bn4(c))) for c in range(4))
assert all(all(pos(a, b) < bn4(cls(a, b)) and ia(cls(a, b), pos(a, b)) == a and ib(cls(a, b), pos(a, b)) == b for b in range(ML)) for a in range(ML))
assert psd(ML, lambda p, q: XM(p, q))
assert psd(ML, lambda p, q: he(p, q) - hY(p, q))
assert psd(2 * ML, lambda p, q: real(1 if p == q else 0) - (sum(sum(CmL(p // 2, a) * SL(a, b) * CmL(q // 2, b) for b in range(nL)) for a in range(nL)) if p % 2 == q % 2 else 0))
assert all(all(pp(p, q) == 0 or XM(p, q) == 0 for q in range(ML)) for p in range(ML))

EO = sum(lc(l) * (15 + sum(sum(oq(l, a) * exp(-la(l) * ((pc(a, 0) - pc(b, 0)) ** 2 + (pc(a, 1) - pc(b, 1)) ** 2 + (pc(a, 2) - pc(b, 2)) ** 2)) * oq(l, b) for b in range(NU)) for a in range(NU))) / 2 for l in range(NL))
ELO = ENN - EO - 15 * kap - 105 * shf - cY

NDet = 8998
def cf(i: Nat) -> Real:
    ...

def eup(i: Nat) -> Real:
    ...

def oc(i: Nat, j: Nat) -> Nat:
    ...

@table(nU, nU)
def hP(a: Nat, b: Nat) -> Real:
    return kin(oU + a, oU + b) / 2 - nuc(oU + a, oU + b)

@table(MU, MU)
def hU(p: Nat, q: Nat) -> Real:
    return sum(sum(CmU(p, a) * hP(a, b) * CmU(q, b) for b in range(nU)) for a in range(nU))

@table(NDet, 2 * MU)
def mis(J: Nat, p: Nat) -> Nat:
    return 1 if sum(1 if oc(J, k) == p else 0 for k in range(15)) == 0 else 0

def skp(i: Nat, k: Nat) -> Nat:
    return k if k < i else k + 1

def w0(m: Nat) -> Real:
    return ENN - eup(0) if m == 0 else 0

def w1(m: Nat, p: Nat, q: Nat) -> Real:
    return (hU(p % MU, q % MU) if p // MU == q // MU else 0) if m == 0 else (1 if p == q and MU <= p else 0)

def w2(m: Nat, p: Nat, q: Nat, r: Nat, s: Nat) -> Real:
    return (moU(p % MU, q % MU, r % MU, s % MU) / 2 if p // MU == q // MU and r // MU == s // MU else 0) if m == 0 else (-1 if p == MU + s and q == MU + r else 0)

def eq2(n: Nat, I: Nat, J: Nat, i: Nat, j: Nat, k: Nat, l: Nat) -> Nat:
    return 1 if n == 0 else 1 if (oc(I, skp(i, skp(j, n - 1))) == oc(J, skp(k, skp(l, n - 1))) and eq2(n - 1, I, J, i, j, k, l) == 1) else 0

def eq1(n: Nat, I: Nat, J: Nat, i: Nat, k: Nat) -> Nat:
    return 1 if n == 0 else 1 if (oc(I, skp(i, n - 1)) == oc(J, skp(k, n - 1)) and eq1(n - 1, I, J, i, k) == 1) else 0

def eq0(n: Nat, I: Nat, J: Nat) -> Nat:
    return 1 if n == 0 else 1 if (oc(I, n - 1) == oc(J, n - 1) and eq0(n - 1, I, J) == 1) else 0

def nmis(I: Nat, J: Nat) -> Nat:
    return sum(mis(J, oc(I, i)) for i in range(15))

def elm(m: Nat, I: Nat, J: Nat, n: Nat) -> Real:
    return (w0(m) if eq0(15, I, J) == 1 else 0) + sum(sum((-1) ** (i + k) * w1(m, oc(I, i), oc(J, k)) if eq1(14, I, J, i, k) == 1 else 0 for k in range(15)) if n == mis(J, oc(I, i)) else 0 for i in range(15)) + sum(sum(sum(sum((-1) ** (i + j + k + l) * w2(m, oc(I, i), oc(J, k), oc(I, skp(i, j)), oc(J, skp(k, l))) if eq2(13, I, J, i, j, k, l) == 1 else 0 for l in range(14)) for k in range(15)) if n == mis(J, oc(I, i)) + mis(J, oc(I, skp(i, j))) else 0 for j in range(14)) for i in range(15))

def tot(m: Nat) -> Real:
    return sum(sum(0 if 2 < nmis(I, J) else cf(I) * elm(m, I, J, nmis(I, J)) * cf(J) for J in range(NDet)) for I in range(NDet))

assert tot(0) < 0
assert tot(1) == 0
assert all(all(oc(I, i) < oc(I, i + 1) for i in range(14)) and all(oc(I, i) < 2 * MU and oc(I, i) // MU == (0 if i < 9 else 1) for i in range(15)) and sum(parU(oc(I, i) % MU) for i in range(15)) % 2 == 0 for I in range(NDet))

assert -62.87370 <= ELO
assert eup(0) <= -60.01263
```

The certificate's arrays, by value or by size: pa0: 2160; pc0: 2160 × 3; atom: 2160; pl0: 2160 × 3; sa0: 13; sc: 13; CL: 64 × 141; CV: 54 × 80; parL: 64; parU: 54; cl: 5 × 190; cu: 5 × 190; oq: 8 × 190; la0: 8; lc0: 8; cs: 1575; prm = [0.26, 0.0078125, 0.44]; Ki: 174 × 174; oc: 8998 × 15; cf: 8998; dA0: 24885; dB: 24885; sid: 24885; rep: 10215; sl: 10215; pid0: 2160 × 2160; blo: 8192 × 3; bhi: 8192 × 3; bax: 4096; mesh: 706; he: 64 × 64; rs: 3 × 64 × 64; rho: 64 × 64; XM: 64 × 64; LD: 737118; lof: 3 × 64 × 64; rk = [[207, 117], [181, 103], [147, 40]]; bn4 = [1225, 855, 1161, 855]; ia: 4 × 1225; ib: 4 × 1225; pos: 64 × 64; eup = [-60.012643302098326].

## Proof

Comments that start with `-->` or `/->` are Lean's own output: what is new in the first goal and its hypotheses before the next tactic, apart from very long entries. In them, … is a subterm that hasn't changed since that goal or hypothesis was last shown.

```lean
-- Left out here: 1344 repetitive declarations (Config, unit, unitOf, …, qf).
section
noncomputable section
namespace W
open Finset QM Numerics
def qu {ι : Type} [Fintype ι] (A : ι → ι → ℝ) (x : ι → ℝ) := ∑ i, ∑ j, x i * A i j * x j
lemma qf_qu (n A x) : qf n A x = qu (fun i j : Fin n => A i j) (fun i => x i) := by simp only [qf,qu,sum_range]
lemma sc1 {ι : Type} {s : Finset ι} {f g : ι → ℝ} (h : ∀ i ∈ s, f i = g i) : ∑ i ∈ s, f i = ∑ i ∈ s, g i := sum_congr rfl h
lemma sr {n} {f g : ℕ → ℝ} (h : ∀ i < n, f i = g i) : ∑ i ∈ range n, f i = ∑ i ∈ range n, g i := sc1 fun i hi => h i (mem_range.1 hi)
lemma ext_fin {n} (v : Fin n → ℝ) : ∃ x : ℕ → ℝ, v = fun i : Fin n => x i := ⟨fun i => if h : i < n then v ⟨i,h⟩ else 0, by simp⟩
lemma qf_add (n A B x) : qf n (fun i j => A i j + B i j) x = qf n A x + qf n B x := by simp [qf,mul_add,add_mul,sum_add_distrib]
lemma qf_sub (n A B x) : qf n (fun i j => A i j - B i j) x = qf n A x - qf n B x := by simp [qf,mul_sub,sub_mul]
lemma qf_mul (n A x) (c : ℝ) : qf n (fun i j => c * A i j) x = c * qf n A x := by
  simp only [qf,mul_sum]; exact sr fun _ _ => sr fun _ _ => by ring
lemma qf_div (n A x) (c : ℝ) : qf n (fun i j => A i j / c) x = qf n A x / c := by simp only [div_eq_inv_mul,qf_mul]
lemma qf_congr {n A B} (x) (h : ∀ i < n, ∀ j < n, A i j = B i j) : qf n A x = qf n B x := sr fun i hi => sr fun j hj => by rw [h i hi j hj]
lemma qf_tr (n A x) : qf n (fun i j => A j i) x = qf n A x := by
  unfold qf; rw [sum_comm]; exact sr fun _ _ => sr fun _ _ => by ring
lemma qf_diag (n x) (d : ℕ → ℝ) : qf n (fun i j => if i = j then d i else 0) x = ∑ i ∈ range n, d i * x i ^ 2 :=
  sr fun i hi => by simp [hi]; ring
lemma qf_comp (n m A x) (B : ℕ → ℕ → ℝ) : qf n (fun i j => ∑ a ∈ range m, B i a * ∑ b ∈ range m, A a b * B j b) x = qf m A fun a => ∑ i ∈ range n, B i a * x i := by
  simp only [qf,mul_sum,sum_mul]
  --> ⊢ ∑ x_1 ∈ range n, ∑ x_2 ∈ range n, ∑ x_3 ∈ range m, ∑ i ∈ range m, x x_1 * (B x_1 x_3 * (A x_3 i * B x_2 i)) * x x_2 = ∑ x_1 ∈ range m, ∑ x_2 ∈ range m, ∑ x_3 ∈ range n, ∑ i ∈ range n, B i x_1 * x i * A x_1 x_2 * (B x_3 x_2 * x x_3)
  rw [sum_comm]; simp only [sum_comm (s := range n) (t := range m)]
  --> ⊢ ∑ x_1 ∈ range m, ∑ y ∈ range m, ∑ x_2 ∈ range n, ∑ x_3 ∈ range n, x x_3 * (B x_3 x_1 * (A x_1 y * B x_2 y)) * x x_2 = …
  exact sr fun _ _ => sr fun _ _ => sr fun _ _ => sr fun _ _ => by ring
lemma solve0 {n} {A : ℕ → ℕ → ℝ} (h : ∀ x : ℕ → ℝ, (∀ i < n, ∑ j ∈ range n, A i j * x j = 0) → ∑ i ∈ range n, 1e-20 * x i ^ 2 ≤ 0) (v : ℕ → ℝ) : ∃ x : ℕ → ℝ, ∀ i < n, ∑ j ∈ range n, A i j * x j = v i := by
  have : Function.Injective (Matrix.mulVecLin (Matrix.of fun i j : Fin n => A i j)) := by
    rw [injective_iff_map_eq_zero]; intro y hy
    --> y : Fin n → ℝ;  hy : (Matrix.of fun i j => A ↑i ↑j).mulVecLin y = 0  ⊢ y = 0
    obtain ⟨x,rfl⟩ := ext_fin y
    --> x : ℕ → ℝ;  hy : ((Matrix.of fun i j => A ↑i ↑j).mulVecLin fun i => x ↑i) = 0  ⊢ (fun i => x ↑i) = 0
    have := h x fun i hi => by rw [sum_range]; /-> i : ℕ;  hi : i < n  ⊢ ∑ i_1, A i ↑i_1 * x ↑i_1 = 0 -/ exact congrFun hy ⟨i,hi⟩
    --> this : ∑ i ∈ range n, 1e-20 * x i ^ 2 ≤ 0
    ext i
    --> i : Fin n  ⊢ x ↑i = 0 i
    have := (single_le_sum (f := fun i => 1e-20 * x i ^ 2) (fun _ _ => by positivity) (mem_range.2 i.2)).trans this
    --> this : 1e-20 * x ↑i ^ 2 ≤ 0
    exact pow_eq_zero_iff two_ne_zero |>.1 (le_antisymm (by linarith) (sq_nonneg _))
  obtain ⟨y,hy⟩ := LinearMap.surjective_of_injective this fun i => v i
  --> y : Fin n → ℝ;  hy : (Matrix.of fun i j => A ↑i ↑j).mulVecLin y = fun i => v ↑i
  obtain ⟨x,rfl⟩ := ext_fin y
  --> x : ℕ → ℝ;  hy : ((Matrix.of fun i j => A ↑i ↑j).mulVecLin fun i => x ↑i) = fun i => v ↑i
  exact ⟨x,fun i hi => by rw [sum_range]; /-> i : ℕ;  hi : i < n  ⊢ ∑ i_1, A i ↑i_1 * x ↑i_1 = v i -/ exact congrFun hy ⟨i,hi⟩⟩
lemma qf_eq {n A x} {v : ℕ → ℝ} (h : ∀ i < n, ∑ j ∈ range n, (A : ℕ → ℕ → ℝ) i j * (x : ℕ → ℝ) j = v i) : qf n A x = ∑ i ∈ range n, x i * v i :=
  sr fun i hi => by simp only [← h i hi,mul_sum,mul_assoc]
lemma solve {n} {A : ℕ → ℕ → ℝ} (h : psd n fun i j => A i j - if i = j then 1e-20 else 0) (v : ℕ → ℝ) : ∃ x : ℕ → ℝ, ∀ i < n, ∑ j ∈ range n, A i j * x j = v i := by
  refine solve0 (fun x hx => ?_) v
  have : 0 ≤ qf _ _ x := h x
  rw [qf_sub,qf_diag,qf_eq hx] at this; simpa using this
def Bel {ι : Type} [Fintype ι] (S Z : ι → ι → ℝ) := ∀ v, ∃ y, qu Z v ≤ 2 * ∑ i, y i * v i - qu S y
def Chk (n) (S Z : ℕ → ℕ → ℝ) :=
  let R := fun i j => ∑ a ∈ range n, S a i * ∑ b ∈ range n, (Z a b + Z b a) / 2 * S b j
  psd n fun i j => S i j - if j < i then 2 * R i j else if i = j then R i j + 1e-20 else 0
lemma Chk.le {n S Z} (h : Chk n S Z) (v) : ∃ y, qf n Z v ≤ 2 * ∑ i ∈ range n, y i * v i - qf n S y := by
  unfold Chk at h; extract_lets R at h
  --> R : ℕ → ℕ → ℝ
  --> h : psd n fun i j => S i j - if j < i then 2 * R i j else if i = j then R i j + 1e-20 else 0
  have sy (i j) : R i j = R j i := by
    simp only [R,mul_sum]; rw [sum_comm]; /-> ⊢ ∑ y ∈ range n, ∑ x ∈ range n, S x i * ((Z x y + Z y x) / 2 * S y j) = ∑ x ∈ range n, ∑ i_1 ∈ range n, S x j * ((Z x i_1 + Z i_1 x) / 2 * S i_1 i) -/ exact sr fun _ _ => sr fun _ _ => by ring
  have key (x v : ℕ → ℝ) (hx : ∀ i < n, ∑ j ∈ range n, S i j * x j = v i) : qf n Z v + ∑ i ∈ range n, 1e-20 * x i ^ 2 ≤ qf n S x := by
    have h1 : 0 ≤ qf _ _ x := h x
    --> h1 : 0 ≤ qf n (fun i j => S i j - if j < i then 2 * R i j else if i = j then R i j + 1e-20 else 0) x
    rw [qf_sub] at h1
    --> h1 : 0 ≤ qf n S x - qf n (fun i j => if j < i then 2 * R i j else if i = j then R i j + 1e-20 else 0) x
    set T := fun i j => if j < i then 2 * R i j else if i = j then R i j + 1e-20 else 0
    have h2 : qf n (fun i j => (T i j + T j i)/2) x = qf n (fun i j => R i j + if i = j then 1e-20 else 0) x := qf_congr _ fun i _ j _ => by
      --> i : ℕ;  x✝¹ : i < n;  j : ℕ;  x✝ : j < n  ⊢ (T i j + T j i) / 2 = R i j + if i = j then 1e-20 else 0
      simp only [T,sy j i]; /-> ⊢ ((if j < i then 2 * R i j else if i = j then R i j + 1e-20 else 0) + if i < j then 2 * R i j else if j = i then R i j + 1e-20 else 0) / 2 = R i j + if i = j then 1e-20 else 0 -/ split_ifs <;> first | omega | ring
    rw [qf_div,qf_add,qf_add,qf_tr n T,qf_diag] at h2
    --> h2 : (qf n T x + qf n T x) / 2 = qf n R x + ∑ i ∈ range n, 1e-20 * x i ^ 2
    have h3 : qf n R x = qf n Z v := by
      simp only [R]; rw [qf_comp,qf_div,qf_add,qf_tr n Z,add_self_div_two]
      --> ⊢ (qf n Z fun a => ∑ i ∈ range n, S a i * x i) = qf n Z v
      exact sr fun i hi => sr fun j hj => by simp only [hx i hi,hx j hj]
    linarith
  obtain ⟨y,hy⟩ := solve0 (A := S) (n := n) (fun x hx => by have := key x _ hx; rw [qf_eq hx] at this; simpa [qf] using this) v
  --> y : ℕ → ℝ;  hy : ∀ i < n, ∑ j ∈ range n, S i j * y j = v i
  have : 0 ≤ ∑ i ∈ range n, 1e-20 * y i ^ 2 := by positivity
  exact ⟨y,by linarith [key y v hy,qf_eq hy]⟩
lemma Chk.bel {n S Z} (h : Chk n S Z) : Bel (fun i j : Fin n => S i j) fun i j => Z i j := by
  intro v; obtain ⟨v,rfl⟩ := ext_fin v; obtain ⟨y,hy⟩ := h.le v
  --> v y : ℕ → ℝ;  hy : qf n Z v ≤ 2 * ∑ i ∈ range n, y i * v i - qf n S y
  --> ⊢ ∃ y, (qu (fun i j => Z ↑i ↑j) fun i => v ↑i) ≤ 2 * ∑ i, y i * (fun i => v ↑i) i - qu (fun i j => S ↑i ↑j) y
  exact ⟨fun i => y i,by simpa only [qf_qu,sum_range] using hy⟩

def J (K f g : Space → ℝ) := ∫ x, ∫ y, f x * g y * K (x - y)
def KC (x : Space) : ℝ := 1 / ‖x‖
@[fun_prop] lemma wKC : Weight KC := by unfold KC; simpa using (Hardy.weight 0).1
lemma J_C (f g) : J KC f g = ∫ x, ∫ y, f x * g y / ‖x - y‖ := by simp only [J,KC,mul_one_div]
lemma hardyT {f : Space → ℝ} (hf : Trial f) (R : Space) : ∫ x, 1 / ‖x - R‖ ^ 2 * f x ^ 2 ≤ 4 * ∫ x, gradSq f x := by
  have w := (Hardy.weight R).2.const_mul (-1/8)
  have := hf.le_form₁ (s := (∅ : Finset ℕ)) (u := 0) (c := 0) (e := 0) w (by simp) (fun g hg => by
    rw [form₁_self w hg.trial]; simp only [mul_assoc,integral_const_mul,sum_empty]; linarith [hardy hg R])
  rw [form₁_self w hf] at this; simp only [mul_assoc,integral_const_mul,sum_empty] at this; linarith
section
variable {K f g : Space → ℝ}
lemma J_prod (hK : Weight K) (hf : Rapid f) (hg : Rapid g) : Integrable (Function.uncurry fun x y => f x * g y * K (x-y)) (volume.prod volume) := by
  simpa only [mul_comm (K _),Function.uncurry_def] using HermiteGaussian.integrable_pair hK hf hg
lemma J_comm (hK : Weight K) (e : ∀ x y, ‖x‖ = ‖y‖ → K x = K y) (hf : Rapid f) (hg : Rapid g) : J K f g = J K g f := by
  unfold J; rw [integral_integral_swap (J_prod hK hf hg)]
  --> ⊢ ∫ (y : Space) (x : Space), f x * g y * K (x - y) = ∫ (x : Space) (y : Space), g x * f y * K (x - y)
  congr! 4 with x y; rw [e _ _ (norm_sub_rev x y)]; /-> x y : Space  ⊢ f y * g x * K (y - x) = g x * f y * K (y - x) -/ ring
lemma J_sum (hK : Weight K) (hf : Rapid f) (n) (c : ℕ → ℝ) (G : ℕ → Space → ℝ) (hG : ∀ i, Rapid (G i)) :
    J K f (fun y => ∑ i ∈ range n, c i * G i y) = ∑ i ∈ range n, c i * J K f (G i) := by
  simpa [J] using interaction_sum_sum (ρ := fun _ => f) hK (range 1) (range n) (fun _ => 1) c (fun _ _ => hf) fun i _ => hG i
def mir : Space ≃ₗᵢ[ℝ] Space := LinearIsometryEquiv.piLpCongrRight 2 fun k => if k = 2 then .neg ℝ else .refl ℝ ℝ
lemma mir_eq (r : Space) : mir r = !₂[r 0,r 1,-r 2] := by ext k; /-> k : Fin 3  ⊢ (mir r).ofLp k = !₂[r.ofLp 0, r.ofLp 1, -r.ofLp 2].ofLp k -/ fin_cases k <;> simp [mir]
def Par (f : Space → ℝ) (n : ℕ) := ∀ x, f (mir x) = (-1)^n * f x
lemma Par.mul {m n} (a : Par f m) (b : Par g n) : Par (f * g) (m+n) := fun x => by simp only [Pi.mul_apply,a x,b x]; /-> ⊢ (-1) ^ m * f x * ((-1) ^ n * g x) = (-1) ^ (m + n) * (f x * g x) -/ ring
lemma J_par {m n} (e : ∀ x y, ‖x‖ = ‖y‖ → K x = K y) (a : Par f m) (b : Par g n) (h : (m+n)%2=1) : J K f g = 0 := by
  have i (F : Space → ℝ) : ∫ x, F (mir x) = ∫ x, F x := mir.measurePreserving.integral_comp mir.toHomeomorph.measurableEmbedding F
  have : J K f g = (-1)^(m+n) * J K f g := by
    unfold J; conv_lhs => rw [← i]
    --> ⊢ ∫ (x : Space) (y : Space), f (mir x) * g y * K (mir x - y) = (-1) ^ (m + n) * ∫ (x : Space) (y : Space), f x * g y * K (x - y)
    simp only [← integral_const_mul]; congr! 2 with x; rw [← i]; congr! 2 with y
    --> x✝¹ x✝ : Space
    --> ⊢ f (mir x✝¹) * g (mir x✝) * K (mir x✝¹ - mir x✝) = (-1) ^ (m + n) * (f x✝¹ * g x✝ * K (x✝¹ - x✝))
    rw [a,b,← map_sub,e _ _ (mir.norm_map _)]; /-> ⊢ (-1) ^ m * f x✝¹ * ((-1) ^ n * g x✝) * K (x✝¹ - x✝) = (-1) ^ (m + n) * (f x✝¹ * g x✝ * K (x✝¹ - x✝)) -/ ring
  rw [(Nat.odd_iff.2 h).neg_one_pow] at this; /-> this : J K f g = -1 * J K f g -/ linarith
lemma pd_exp (v x : Space) : pd v f x = ∑ k, v k * pd (unit k) f x := by
  have : v = ∑ k, v k • unit k := by ext j; simp [unit,Pi.single_apply]
  conv_lhs => rw [this]
  simp [pd]
lemma fund0 (hf : Test f) (c : Space) : ∫ y, lap f (c+y) / ‖y‖ = -(4*Real.pi) * f c := by
  have t1 (k) : Test (pd (unit k) f) := hf.pd _
  have df {g : Space → ℝ} (h : Test g) : Differentiable ℝ g := h.smooth.differentiable (by simp)
  let P (ω : Space) (r : ℝ) := f (c+r•ω) + r * ∑ k, ω k * pd (unit k) f (c+r•ω)
  let H (r : ℝ) (ω : Space) := ∑ k, ω k * (r * pd ω (pd (unit k) f) (c+r•ω) + 2 * pd (unit k) f (c+r•ω))
  have ray {g : Space → ℝ} (h : Test g) (ω : Space) (r : ℝ) : HasDerivAt (fun r : ℝ => g (c+r•ω)) (pd ω g (c+r•ω)) r := by
    have := (df h _).hasFDerivAt.comp_hasDerivAt r (((hasDerivAt_id r).smul_const ω).const_add c)
    --> this : HasDerivAt (g ∘ fun x => c + id x • ω) ((fderiv ℝ g (c + id r • ω)) (1 • ω)) r
    simpa [pd,Function.comp_def] using this
  have dP (ω r) : HasDerivAt (P ω) (H r ω) r := by
    refine ((ray hf ω r).fun_add ((hasDerivAt_id' r).fun_mul (HasDerivAt.fun_sum fun k _ => (ray (t1 k) ω r).const_mul (ω k)))).congr_deriv ?_
    --> ⊢ pd ω f (c + r • ω) + (1 * ∑ i, ω.ofLp i * pd (unit i) f (c + r • ω) + r * ∑ i, ω.ofLp i * pd ω (pd (unit i) f) (c + r • ω)) = H r ω
    rw [pd_exp ω]; simp only [H,Fin.sum_univ_three]; ring
  have cH : Continuous (Function.uncurry H) := by
    refine continuous_finsetSum _ fun k _ => ?_
    --> k : Fin 3;  x✝ : k ∈ univ
    --> ⊢ Continuous fun a => a.2.ofLp k * (a.1 * pd a.2 (pd (unit k) f) (c + a.1 • a.2) + 2 * pd (unit k) f (c + a.1 • a.2))
    have a := (t1 k).smooth.continuous
    --> a : Continuous (pd (unit k) f)
    have b := (t1 k).smooth.continuous_fderiv (by simp)
    --> b : Continuous (fderiv ℝ (pd (unit k) f))
    generalize pd (unit k) f = g at a b; unfold pd; /-> g : Space → ℝ;  a : Continuous g;  b : Continuous (fderiv ℝ g)  ⊢ Continuous fun a => a.2.ofLp k * (a.1 * (fderiv ℝ g (c + a.1 • a.2)) a.2 + 2 * g (c + a.1 • a.2)) -/ fun_prop
  obtain ⟨R,hR⟩ := hf.compact.isBounded.subset_closedBall c
  --> R : ℝ;  hR : tsupport f ⊆ Metric.closedBall c R
  have zP (ω : Space) (h : ‖ω‖=1) (r) (hr : R < r) : P ω r = 0 := by
    have : c+r•ω ∉ tsupport f := fun a => by
      --> a : c + r • ω ∈ tsupport f  ⊢ False
      have := hR a; simp [norm_smul,h] at this; /-> this : |r| ≤ R -/ linarith [le_abs_self r]
    simp [P,pd,image_eq_zero_of_notMem_tsupport this,fderiv_of_notMem_tsupport ℝ this]
  have zH (ω : Space) (h : ‖ω‖=1) (r) (hr : R < r) : H r ω = 0 :=
    (dP ω r).unique ((hasDerivAt_const r (0:ℝ)).congr_of_eventuallyEq ((eventually_gt_nhds hr).mono (zP ω h)))
  have iH : Integrable (Function.uncurry H) ((volume.restrict (Set.Ioi 0)).prod solidAngle) := by
    refine (cH.continuousOn.integrableOn_compact ((isCompact_Icc (a := 0) (b := R)).prod (isCompact_sphere 0 1))).integrable_of_ae_notMem_eq_zero ?_
    --> ⊢ ∀ᵐ (x : ℝ × Space) ∂(volume.restrict (Set.Ioi 0)).prod solidAngle, x ∉ Set.Icc 0 R ×ˢ Metric.sphere 0 1 → Function.uncurry H x = 0
    filter_upwards [Measure.quasiMeasurePreserving_snd.ae Sphere.ae_norm,Measure.quasiMeasurePreserving_fst.ae (ae_restrict_mem (μ := volume) (measurableSet_Ioi (a := (0:ℝ))))] with p a b n
    --> p : ℝ × Space;  a : ‖p.2‖ = 1;  b : p.1 ∈ Set.Ioi 0;  n : p ∉ Set.Icc 0 R ×ˢ Metric.sphere 0 1
    --> ⊢ Function.uncurry H p = 0
    exact zH _ a _ (not_le.1 fun h => n ⟨⟨le_of_lt b,h⟩,by simpa using a⟩)
  have tl : Test (lap f) := by fun_prop
  have cl := tl.smooth.continuous
  --> cl : Continuous (lap f)
  have il : Integrable fun y => lap f (c+y) / ‖y‖ := by
    simpa [div_eq_inv_mul] using ((Hardy.weight c).1.mul_rapid tl.rapid).integrable.comp_add_left c
  have sp (r : ℝ) : r * ∫ ω, lap f (c+r•ω) ∂solidAngle = ∫ ω, H r ω ∂solidAngle := by
    have s (k) : ContDiff ℝ (⊤:ℕ∞) fun y : Space => pd (unit k) f (c+r•y) := (t1 k).smooth.comp (by fun_prop)
    have e (k v y) : pd v (fun y : Space => pd (unit k) f (c+r•y)) y = r * pd v (pd (unit k) f) (c+r•y) := by
      have := ((df (t1 k) _).hasFDerivAt.comp y (((hasFDerivAt_id y).const_smul r).const_add c)).fderiv
      --> this : fderiv ℝ (pd (unit k) f ∘ fun x => c + (r • id) x) y = fderiv ℝ (pd (unit k) f) (c + (r • id) y) ∘SL (r • ContinuousLinearMap.id ℝ Space)
      rw [pd]; erw [this]; /-> ⊢ (fderiv ℝ (pd (unit k) f) (c + (r • id) y) ∘SL (r • ContinuousLinearMap.id ℝ Space)) v = … -/ simp [pd]
    have := sum_eq_zero (s := univ) fun k _ => solidAngle_by_parts (s k) (unit k)
    --> this : ∑ x, ∫ (ω : Space), pd (unit x) (fun y => pd (unit x) f (c + r • y)) ω - inner ℝ (unit x) ω * (pd ω (fun y => pd (unit x) f (c + r • y)) ω + 2 * pd (unit x) f (c + r • ω)) ∂solidAngle = 0
    rw [← integral_finsetSum _ fun k _ => integrable_solidAngle (by
      --> k : Fin 3;  x✝ : k ∈ univ
      --> ⊢ Continuous fun ω => pd (unit k) (fun y => pd (unit k) f (c + r • y)) ω - inner ℝ (unit k) ω * (pd ω (fun y => pd (unit k) f (c + r • y)) ω + 2 * pd (unit k) f (c + r • ω))
      have a := (s k).continuous
      --> a : Continuous fun y => pd (unit k) f (c + r • y)
      have b := (s k).continuous_fderiv (by simp)
      --> b : Continuous (fderiv ℝ fun y => pd (unit k) f (c + r • y))
      exact (b.clm_apply continuous_const).sub ((continuous_const.inner continuous_id).mul ((b.clm_apply continuous_id).add (continuous_const.mul a))))] at this
    --> this : ∫ (a : Space), ∑ i, (pd (unit i) (fun y => pd (unit i) f (c + r • y)) a - inner ℝ (unit i) a * (pd a (fun y => pd (unit i) f (c + r • y)) a + 2 * pd (unit i) f (c + r • a))) ∂solidAngle = 0
    rw [← sub_eq_zero,← integral_const_mul,← integral_sub (integrable_solidAngle (by fun_prop)) (integrable_solidAngle (cH.uncurry_left r)),← this]
    --> ⊢ ∫ (a : Space), r * lap f (c + r • a) - H r a ∂solidAngle = ∫ (a : Space), ∑ i, (pd (unit i) (fun y => pd (unit i) f (c + r • y)) a - inner ℝ (unit i) a * (pd a (fun y => pd (unit i) f (c + r • y)) a + 2 * pd (unit i) f (c + r • a))) ∂solidAngle
    simp only [e]; /-> ⊢ … = ∫ (a : Space), ∑ x, (r * pd (unit x) (pd (unit x) f) (c + r • a) - inner ℝ (unit x) a * (r * pd a (pd (unit x) f) (c + r • a) + 2 * pd (unit x) f (c + r • a))) ∂solidAngle -/ simp [H,lap,mul_sum,unit,EuclideanSpace.inner_single_left]
  rw [integral_radius_solidAngle il,setIntegral_congr_fun measurableSet_Ioi (g := fun r => ∫ ω, H r ω ∂solidAngle),integral_integral_swap iH,integral_congr_ae (g := fun _ => -f c),integral_solidAngle continuous_const]
  --> ⊢ ∫ (θ : ℝ) in 0..Real.pi, ∫ (φ : ℝ) in -Real.pi..Real.pi, Real.sin θ * -f c = -(4 * Real.pi) * f c
  · simp [integral_sin]; /-> ⊢ (1 + 1) * ((Real.pi + Real.pi) * f c) = 4 * Real.pi * f c -/ ring
  --> ⊢ (fun y => ∫ (x : ℝ) in Set.Ioi 0, H x y) =ᵐ[solidAngle] fun x => -f c
  · filter_upwards [Sphere.ae_norm,iH.prod_left_ae] with ω a b
    --> ω : Space;  a : ‖ω‖ = 1
    --> b : Integrable (fun x => Function.uncurry H (x, ω)) (volume.restrict (Set.Ioi 0))
    --> ⊢ ∫ (x : ℝ) in Set.Ioi 0, H x ω = -f c
    rw [integral_Ioi_of_hasDerivAt_of_tendsto' (m := 0) (fun r _ => dP ω r) b (tendsto_const_nhds.congr' ((Filter.eventually_gt_atTop R).mono fun r h => (zP ω a r h).symm))]
    --> ⊢ 0 - P ω 0 = -f c
    simp [P]
  --> ⊢ Set.EqOn (fun r => r ^ 2 * ∫ (ω : Space), lap f (c + r • ω) / ‖r • ω‖ ∂solidAngle) (fun r => ∫ (ω : Space), H r ω ∂solidAngle) (Set.Ioi 0)
  · intro r (hr : 0 < r); simp only
    --> r : ℝ;  hr : 0 < r
    --> ⊢ r ^ 2 * ∫ (ω : Space), lap f (c + r • ω) / ‖r • ω‖ ∂solidAngle = ∫ (ω : Space), H r ω ∂solidAngle
    rw [← sp,solidAngle_congr (g := fun ω => lap f (c+r•ω)/r) fun ω h => by simp [norm_smul,h,abs_of_pos hr],integral_div]; /-> ⊢ r ^ 2 * ((∫ (a : Space), lap f (c + r • a) ∂solidAngle) / r) = r * ∫ (ω : Space), lap f (c + r • ω) ∂solidAngle -/ field_simp
def KK (f g : Space → ℝ) := ∑ k, ∫ x, pd (unit k) f x * pd (unit k) g x
lemma KK_self (hf : Trial f) : ∫ x, gradSq f x = KK f f := by
  simp only [gradSq,sq]; exact integral_finsetSum _ fun _ _ => by fun_prop
lemma fund (hg : Rapid g) (hf : Trial f) : 2 * ∫ x, g x * f x ≤ KK f f + J KC g g / (4*Real.pi) := by
  have T {f : Space → ℝ} (hf : Test f) : 2 * ∫ x, g x * f x ≤ (∫ x, gradSq f x) + J KC g g / (4*Real.pi) := by
    have e (g : Space → ℝ) : ∫ x, ∫ y, g x * -lap f y / ‖x-y‖ = 4*Real.pi * ∫ x, g x * f x := by
      rw [← integral_const_mul]; refine congrArg _ (funext fun x => ?_)
      --> x : Space  ⊢ ∫ (y : Space), g x * -lap f y / ‖x - y‖ = 4 * Real.pi * (g x * f x)
      rw [← integral_add_left_eq_self _ x]
      --> ⊢ ∫ (x_1 : Space), g x * -lap f (x + x_1) / ‖x - (x + x_1)‖ ∂volume = 4 * Real.pi * (g x * f x)
      simp only [sub_add_cancel_left,norm_neg,mul_div_assoc,neg_div,integral_const_mul,integral_neg,fund0 hf]; /-> ⊢ g x * -(-(4 * Real.pi) * f x) = 4 * Real.pi * (g x * f x) -/ ring
    have := coulomb_tangent_le hg (g := fun x => -lap f x) (by fun_prop)
    --> this : (2 * ∫ (x : Space) (y : Space), g x * -lap f y / ‖x - y‖) - ∫ (x : Space) (y : Space), -lap f x * -lap f y / ‖x - y‖ ≤ ∫ (x : Space) (y : Space), g x * g y / ‖x - y‖
    have k : ∫ x, -lap f x * f x = ∫ x, gradSq f x := by
      rw [KK_self hf.trial,KK]; simp only [neg_mul,integral_neg,lap,sum_mul]
      --> ⊢ -∫ (a : Space), ∑ i, pd (unit i) (pd (unit i) f) a * f a = ∑ k, ∫ (x : Space), pd (unit k) f x * pd (unit k) f x
      rw [integral_finsetSum _ fun _ _ => by fun_prop,← sum_neg_distrib]
      --> ⊢ ∑ x, -∫ (a : Space), pd (unit x) (pd (unit x) f) a * f a = …
      exact sc1 fun k _ => (by_parts (by fun_prop) hf.trial _).symm
    rw [e,e,k,← J_C] at this
    --> this : 2 * (4 * Real.pi * ∫ (x : Space), g x * f x) - 4 * Real.pi * ∫ (x : Space), gradSq f x ≤ J KC g g
    rw [← sub_le_iff_le_add',le_div_iff₀ (by positivity)]; /-> ⊢ ((2 * ∫ (x : Space), g x * f x) - ∫ (x : Space), gradSq f x) * (4 * Real.pi) ≤ J KC g g -/ linarith
  obtain ⟨F,hF⟩ := hf.exists_approximates
  --> F : ℕ → Space → ℝ;  hF : Approximates F f
  rw [← KK_self hf]
  --> ⊢ 2 * ∫ (x : Space), g x * f x ≤ (∫ (x : Space), gradSq f x) + J KC g g / (4 * Real.pi)
  exact le_of_tendsto_of_tendsto' ((hF.value.integral_mul (by fun_prop)).const_mul 2) (hF.gradSq.integral.add_const _) fun n => T (hF.test n)
end
end W
end
end

-- Module Ints
def Ints.Facts : Prop :=
  (∀ «d» : ℕ, «d» < Numerics.«ND» → (((Numerics.«same» (Numerics.«dA» (Numerics.«rep» (Numerics.«sid» «d»))) (Numerics.«dA» «d»)) = (1 : ℕ)) ∧ ((Numerics.«same» (Numerics.«dB» (Numerics.«rep» (Numerics.«sid» «d»))) (Numerics.«dB» «d»)) = (1 : ℕ)))) ∧
  True
section
noncomputable section
namespace W
open Finset QM Numerics
def pC (i : ℕ) : Space := .toLp 2 fun k => pc i k
def nC (i : ℕ) : Space := .toLp 2 fun k => nX i k
def pr (i : ℕ) := gto (pa i) (pC i) fun k => pl i k
lemma pa_pos {i} (h : 0 < i) : 0 < pa i := by rw [pa,if_neg h.ne']; /-> ⊢ 0 < max (pa0 i) 1e-20 -/ positivity
lemma pa_nn (i) : 0 ≤ pa i := by unfold pa; /-> ⊢ 0 ≤ if i = 0 then 0 else max (pa0 i) 1e-20 -/ split_ifs <;> positivity
@[simp] lemma pa_z : pa 0 = 0 := by simp [pa]
lemma pa2 {i} (h : 0 < i) (j) : 0 < pa i + pa j := by linarith [pa_pos h,pa_nn j]
lemma tpr {i} (h : 0 < i) : Trial (pr i) := by have := pa_pos h; unfold pr; /-> this : 0 < pa i  ⊢ Trial (gto (pa i) (pC i) fun k => pl i ↑k) -/ fun_prop (disch := assumption)
lemma nsq (x : Space) : ‖x‖^2 = x 0^2+x 1^2+x 2^2 := by simp [EuclideanSpace.norm_sq_eq,Fin.sum_univ_three]
lemma pr_s {i} (h : i < NU+NS) (x) : pr i x = Real.exp (-pa i * ‖x-pC i‖^2) := by simp [pr,gto,pl,h]
lemma ovl_eq {a} (h : 0 < a) (b) : ∫ x, pr a x * pr b x = ovl a b := by rw [ovl,prod_range]; /-> ⊢ ∫ (x : Space), pr a x * pr b x = ∏ i, qm_overlap (pa a) (pc a ↑i) (pl a ↑i) (pa b) (pc b ↑i) (pl b ↑i) -/ exact gto_overlap (pa2 h b)
lemma trp_eq {a} (h : 0 < a) (m b) : ∫ x, pr m x * (pr a x * pr b x) = trp m a b := by
  rw [trp,prod_range]; /-> ⊢ … = ∏ i, qm_triple (pa a) (pc a ↑i) (pl a ↑i) (pa b) (pc b ↑i) (pl b ↑i) (pa m) (pc m ↑i) (pl m ↑i) -/ exact gto_triple (by linarith [pa2 h b,pa_nn m])
lemma kin_eq {a} (h : 0 < a) (b) : KK (pr a) (pr b) = kin a b := by
  simp only [KK,kin,pr,gto_slopes (pa2 h b),sum_range,prod_range,Fin.val_inj]; /-> ⊢ (∑ k, ∏ x, if x = k then qm_slopes (pa a) ((pC a).ofLp x) (pl a ↑x) (pa b) ((pC b).ofLp x) (pl b ↑x) else qm_overlap (pa a) ((pC a).ofLp x) (pl a ↑x) (pa b) ((pC b).ofLp x) (pl b ↑x)) = ∑ x, ∏ x_1, if x_1 = x then qm_slopes (pa a) (pc a ↑x_1) (pl a ↑x_1) (pa b) (pc b ↑x_1) (pl b ↑x_1) else qm_overlap (pa a) (pc a ↑x_1) (pl a ↑x_1) (pa b) (pc b ↑x_1) (pl b ↑x_1) -/ rfl
def Vn (x : Space) := ∑ c ∈ range 5, nZ c * (1/‖x-nC c‖)
@[fun_prop] lemma wVn : Weight Vn := by unfold Vn; /-> ⊢ Weight fun x => ∑ c ∈ range 5, nZ c * (1 / ‖x - nC c‖) -/ fun_prop
lemma nuc_eq {a b} (h : 0 < a) (k : 0 < b) : ∫ x, Vn x * (pr a x * pr b x) = nuc a b := by
  have := tpr h; have := tpr k
  --> this✝ : Trial (pr a);  this : Trial (pr b)
  simp only [Vn,sum_mul]; rw [integral_finsetSum _ fun _ _ => by fun_prop]
  --> ⊢ ∑ i ∈ range 5, ∫ (a_1 : Space), nZ i * (1 / ‖a_1 - nC i‖) * (pr a a_1 * pr b a_1) = nuc a b
  refine sr fun c _ => ?_
  --> c : ℕ;  x✝ : c < 5
  --> ⊢ ∫ (a_1 : Space), nZ c * (1 / ‖a_1 - nC c‖) * (pr a a_1 * pr b a_1) = nZ c * nu1 c a b
  simp only [mul_assoc,integral_const_mul,pr,gto_coulomb (pa2 h b),hermiteCoulomb_eq]; /-> ⊢ nZ c * (2 * Real.pi / (pa a + pa b) * hermiteSum (pa a) (pC a) (fun k => pl a ↑k) (pa b) (pC b) (fun k => pl b ↑k) fun t => qm_hermite_coulomb (pa a + pa b) (t 0) (t 1) (t 2) ((productCentre (pa a) (pC a) (pa b) (pC b) - nC c).ofLp 0) ((productCentre (pa a) (pC a) (pa b) (pC b) - nC c).ofLp 1) ((productCentre (pa a) (pC a) (pa b) (pC b) - nC c).ofLp 2)) = nZ c * nu1 c a b -/ rfl
lemma one_if {p : Prop} [Decidable p] : (if p then 1 else 0) = 1 ↔ p := by simp
lemma cached {f : ℕ → ℕ → ℝ} {a b s t : ℕ} : (if a = s ∧ b = t then f a b else f s t) = f s t := by
  split_ifs with h; rw [h.1,h.2]; rfl
lemma bn_eq (n x) : bn n x (bz x) = boys n x := by
  have p (h : small < x) : 0 < x := lt_trans (by norm_num [small]) h
  have z : bz x = boys 0 x := by
    unfold bz; split_ifs with h; swap; /-> h : ¬small < x  ⊢ boys 0 x = boys 0 x -/ rfl
    --> h : small < x  ⊢ erf √x / √x * rpi / 2 = boys 0 x
    have q := p h
    --> q : 0 < x
    have := softCoulomb_eq_erf 1 (Real.sqrt_pos.2 q).ne'
    --> this : softCoulomb 1 √x = erf (1 * √x) / √x
    rw [softCoulomb_eq_boys,Real.sq_sqrt q.le] at this; simp only [one_mul,one_pow] at this
    --> this : 2 * 1 / √Real.pi * boys 0 x = erf √x / √x
    rw [← this,rpi]; /-> ⊢ 2 * 1 / √Real.pi * boys 0 x * √Real.pi / 2 = boys 0 x -/ field_simp
  rw [z,bn]; split_ifs with a h; rw [a]; swap; /-> a : ¬n = 0;  h : ¬small < x  ⊢ boys n x = boys n x -/ rfl
  --> a : ¬n = 0;  h : small < x  ⊢ bup n x (Real.exp (-x)) (boys 0 x) = boys n x
  clear a; have q := p h
  --> q : 0 < x
  induction n with
  --> ⊢ bup 0 x (Real.exp (-x)) (boys 0 x) = boys 0 x
  | zero => rw [bup]; /-> ⊢ (if 0 = 0 then boys 0 x else ((2 * ↑(0 - 1) + 1) * bup (0 - 1) x (Real.exp (-x)) (boys 0 x) - Real.exp (-x)) / (2 * x)) = boys 0 x -/ simp
  --> ih : bup n x (Real.exp (-x)) (boys 0 x) = boys n x
  --> ⊢ bup (n + 1) x (Real.exp (-x)) (boys 0 x) = boys (n + 1) x
  | succ n ih => rw [bup,if_neg (by omega),Nat.add_sub_cancel,ih,boys_succ]; field_simp; /-> ⊢ 2 * x * boys (n + 1) x + Real.exp (-x) - Real.exp (-x) = 2 * x * boys (n + 1) x -/ ring
lemma fT_eq (m s t n) : fT m s t n = if m = 1 then fG (rep s) (rep t) n else fC (rep s) (rep t) n (bzs s t) := by
  have a : F0 s t n = fZ 0 s t n := by unfold F0 F0T; /-> ⊢ (have i := if s - so0 < (sn0 + 1) / 2 then s - so0 else sn0 - 1 - (s - so0); have j := if s - so0 < (sn0 + 1) / 2 then t - so0 else sn0 - (t - so0); if (so0 + if j ≤ i then i else sn0 - 1 - i) = s ∧ (so0 + if j ≤ i then j else sn0 - j) = t then fZ 0 (so0 + if j ≤ i then i else sn0 - 1 - i) (so0 + if j ≤ i then j else sn0 - j) n else fZ 0 s t n) = fZ 0 s t n -/ exact cached (f := fun s t => fZ 0 s t n)
  have b : F1 s t n = fZ 1 s t n := by unfold F1 F1T; /-> ⊢ (have i := if s - so1 < (sn1 + 1) / 2 then s - so1 else sn1 - 1 - (s - so1); have j := if s - so1 < (sn1 + 1) / 2 then t - so1 else sn1 - (t - so1); if (so1 + if j ≤ i then i else sn1 - 1 - i) = s ∧ (so1 + if j ≤ i then j else sn1 - j) = t then fZ 1 (so1 + if j ≤ i then i else sn1 - 1 - i) (so1 + if j ≤ i then j else sn1 - j) n else fZ 1 s t n) = fZ 1 s t n -/ exact cached (f := fun s t => fZ 1 s t n)
  have c : F2 s t n = fZ 2 s t n := by unfold F2 F2T; /-> ⊢ (have i := if s - so2 < (sn2 + 1) / 2 then s - so2 else sn2 - 1 - (s - so2); have j := if s - so2 < (sn2 + 1) / 2 then t - so2 else sn2 - (t - so2); if (so2 + if j ≤ i then i else sn2 - 1 - i) = s ∧ (so2 + if j ≤ i then j else sn2 - j) = t then fZ 2 (so2 + if j ≤ i then i else sn2 - 1 - i) (so2 + if j ≤ i then j else sn2 - j) n else fZ 2 s t n) = fZ 2 s t n -/ exact cached (f := fun s t => fZ 2 s t n)
  have d : B0 s t = bzs s t := by unfold B0 B0T; /-> ⊢ (have i := if s - so0 < (sn0 + 1) / 2 then s - so0 else sn0 - 1 - (s - so0); have j := if s - so0 < (sn0 + 1) / 2 then t - so0 else sn0 - (t - so0); if (so0 + if j ≤ i then i else sn0 - 1 - i) = s ∧ (so0 + if j ≤ i then j else sn0 - j) = t then bzs (so0 + if j ≤ i then i else sn0 - 1 - i) (so0 + if j ≤ i then j else sn0 - j) else bzs s t) = bzs s t -/ exact cached (f := bzs)
  have e : B2 s t = bzs s t := by unfold B2 B2T; /-> ⊢ (have i := if s - so2 < (sn2 + 1) / 2 then s - so2 else sn2 - 1 - (s - so2); have j := if s - so2 < (sn2 + 1) / 2 then t - so2 else sn2 - (t - so2); if (so2 + if j ≤ i then i else sn2 - 1 - i) = s ∧ (so2 + if j ≤ i then j else sn2 - j) = t then bzs (so2 + if j ≤ i then i else sn2 - 1 - i) (so2 + if j ≤ i then j else sn2 - j) else bzs s t) = bzs s t -/ exact cached (f := bzs)
  simp only [fT,a,b,c,fZ,fD,d,e,ite_self]
  clear a b c d e
  generalize fG (rep s) (rep t) n = u
  --> u : ℝ  ⊢ (long)
  generalize fC (rep s) (rep t) n (bzs s t) = v
  --> v : ℝ
  --> ⊢ (if n ≤ sl s + sl t then if m = 0 then if n ≤ sl s + sl t then if 0 = 1 then u else v else 0 else if m = 1 then if n ≤ sl s + sl t then if True then u else v else 0 else if n ≤ sl s + sl t then if 2 = 1 then u else v else 0 else if m = 1 then u else v) = if m = 1 then u else v
  split_ifs <;> first | omega | contradiction | rfl
def hs2 (d e : ℕ) (F : (Fin 3 → ℕ) → (Fin 3 → ℕ) → ℝ) :=
  hermiteSum (pa (dA d)) (pC (dA d)) (fun k => pl (dA d) k) (pa (dB d)) (pC (dB d)) (fun k => pl (dB d) k) fun t =>
  hermiteSum (pa (dA e)) (pC (dA e)) (fun k => pl (dA e) k) (pa (dB e)) (pC (dB e)) (fun k => pl (dB e) k) (F t)
def erF (d e : ℕ) (F : ℕ → ℝ) := ∑ i ∈ range (dl d 0+dl e 0+1), axc d e 0 i * ∑ j ∈ range (dl d 1+dl e 1+1), axc d e 1 j * ∑ k ∈ range (dl d 2+dl e 2+1), axc d e 2 k * F (i+j+k)
def ws (n : ℕ) (c f : ℕ → ℝ) := ∑ i ∈ range (n+1), c i * f i
lemma ws_comm (n c m d) (f : ℕ → ℕ → ℝ) : ws n c (fun i => ws m d fun j => f i j) = ws m d fun j => ws n c fun i => f i j := by
  simp only [ws,mul_sum]; rw [sum_comm]; /-> ⊢ ∑ y ∈ range (m + 1), ∑ x ∈ range (n + 1), c x * (d y * f x y) = ∑ x ∈ range (m + 1), ∑ i ∈ range (n + 1), d x * (c i * f i x) -/ simp only [mul_left_comm]
def gc (t : ℕ) (x : ℝ) := ws t fun i => qm_gauss_coefficient t i x
def gc3 (t : Fin 3 → ℕ) (X : Space) (F : ℕ → ℝ) := gc (t 0) (X 0) fun i => gc (t 1) (X 1) fun j => gc (t 2) (X 2) fun k => F (i+j+k)
def dC (d : ℕ) := productCentre (pa (dA d)) (pC (dA d)) (pa (dB d)) (pC (dB d))
lemma axc_eq (d e k) (f : ℕ → ℝ) : ∑ i ∈ range (dl d k+dl e k+1), axc d e k i * f i = ws (dl d k) (dE d k) fun t => ws (dl e k) (dF e k) fun u => gc (t+u) (dc d k-dc e k) f := by
  simp only [axc,gc,ws,mul_sum,sum_mul]; rw [sum_comm]; refine sr fun t ht => ?_
  --> t : ℕ;  ht : t < dl d k + 1
  --> ⊢ ∑ x ∈ range (dl d k + dl e k + 1), ∑ i ∈ range (dl e k + 1), (dE d k t * if t + i < x ∨ 2 * x < t + i then 0 else dF e k i * qm_gauss_coefficient (t + i) x (dc d k - dc e k)) * f x = ∑ x ∈ range (dl e k + 1), ∑ i ∈ range (t + x + 1), dE d k t * (dF e k x * (qm_gauss_coefficient (t + x) i (dc d k - dc e k) * f i))
  rw [sum_comm]; refine sr fun u hu => ?_
  --> u : ℕ;  hu : u < dl e k + 1
  --> ⊢ ∑ x ∈ range (dl d k + dl e k + 1), (dE d k t * if t + u < x ∨ 2 * x < t + u then 0 else dF e k u * qm_gauss_coefficient (t + u) x (dc d k - dc e k)) * f x = ∑ i ∈ range (t + u + 1), dE d k t * (dF e k u * (qm_gauss_coefficient (t + u) i (dc d k - dc e k) * f i))
  rw [← sum_subset (range_mono (show t+u+1 ≤ _ by omega)) fun i _ h => by rw [if_pos (by simp at h; omega)]; /-> i : ℕ;  x✝ : i ∈ range (dl d k + dl e k + 1);  h : i ∉ range (t + u + 1)  ⊢ dE d k t * 0 * f i = 0 -/ simp]
  --> ⊢ ∑ x ∈ range (t + u + 1), … = …
  refine sr fun i _ => ?_
  --> i : ℕ;  x✝ : i < t + u + 1
  --> ⊢ (dE d k t * if t + u < i ∨ 2 * i < t + u then 0 else dF e k u * …) * f i = dE d k t * (dF e k u * (qm_gauss_coefficient (t + u) i (dc d k - dc e k) * f i))
  split_ifs with h; simp [HermiteGaussian.coefficient_eq_zero h]; /-> h : ¬(t + u < i ∨ 2 * i < t + u)  ⊢ dE d k t * (dF e k u * …) * f i = … -/ ring
lemma erF_eq (d e F) : erF d e F = hs2 d e fun t s => (-1)^(s 0+s 1+s 2) * gc3 (t+s) (dC d-dC e) F := by
  have a (t x m c) (f : ℕ → ℕ → ℝ) : gc t x (fun i => ws m c fun j => f i j) = ws m c fun j => gc t x fun i => f i j := ws_comm ..
  let w := ws
  have b (k) : ws (dl e k) (dF e k) = w (dl e k) (dF e k) := rfl
  simp only [erF,axc_eq]; simp only [a]
  --> ⊢ (ws (dl d 0) (dE d 0) fun t => ws (dl e 0) (dF e 0) fun u => ws (dl d 1) (dE d 1) fun j => ws (dl e 1) (dF e 1) fun j_1 => ws (dl d 2) (dE d 2) fun j_2 => ws (dl e 2) (dF e 2) fun j_3 => gc (t + u) (dc d 0 - dc e 0) fun i => gc (j + j_1) (dc d 1 - dc e 1) fun i_1 => gc (j_2 + j_3) (dc d 2 - dc e 2) fun i_2 => F (i + i_1 + i_2)) = …
  simp only [ws_comm (dl e 1) (dF e 1) (dl d 2) (dE d 2),ws_comm (dl e 0) (dF e 0) (dl d 1) (dE d 1),ws_comm (dl e 0) (dF e 0) (dl d 2) (dE d 2)]
  --> ⊢ (ws (dl d 0) (dE d 0) fun t => ws (dl d 1) (dE d 1) fun j => ws (dl d 2) (dE d 2) fun j_1 => ws (dl e 0) (dF e 0) fun i => ws (dl e 1) (dF e 1) fun i_1 => ws (dl e 2) (dF e 2) fun j_2 => gc (t + i) (dc d 0 - dc e 0) fun i => gc (j + i_1) (dc d 1 - dc e 1) fun i_2 => gc (j_1 + j_2) (dc d 2 - dc e 2) fun i_3 => F (i + i_2 + i_3)) = …
  refine sr fun t _ => congrArg _ <| sr fun u _ => congrArg _ <| sr fun v _ => congrArg _ ?_
  --> t : ℕ;  x✝² : t < dl d 0 + 1;  u : ℕ;  x✝¹ : u < dl d 1 + 1;  v : ℕ;  x✝ : v < dl d 2 + 1
  --> ⊢ (fun j => ws (dl e 0) (dF e 0) fun i => ws (dl e 1) (dF e 1) fun i_1 => ws (dl e 2) (dF e 2) fun j_1 => gc (t + i) (dc d 0 - dc e 0) fun i => gc (u + i_1) (dc d 1 - dc e 1) fun i_2 => gc (j + j_1) (dc d 2 - dc e 2) fun i_3 => F (i + i_2 + i_3)) v = (fun t => hermiteSum (pa (dA e)) (pC (dA e)) (fun k => pl (dA e) ↑k) (pa (dB e)) (pC (dB e)) (fun k => pl (dB e) ↑k) ((fun t s => …) t)) ![t, u, v]
  simp only [ws,hermiteSum,mul_sum]
  refine sr fun t _ => sr fun u _ => sr fun v _ => ?_
  --> x✝⁵ : t✝ < dl d 0 + 1;  x✝⁴ : u✝ < dl d 1 + 1;  x✝³ : v✝ < dl d 2 + 1;  x✝² : t < dl e 0 + 1
  --> x✝¹ : u < dl e 1 + 1;  x✝ : v < dl e 2 + 1  ⊢ (long)
  simp [gc3,dF,dE,dC,productCentre,pC,dc,dp]; ring
lemma erF_mul (d e) (F : ℕ → ℝ) (c) : erF d e (fun n => c * F n) = c * erF d e F := by
  simp only [erF,mul_left_comm _ c,← mul_sum]
lemma erF_sum (d e N) (F : ℕ → ℕ → ℝ) : erF d e (fun n => ∑ k ∈ range N, F k n) = ∑ k ∈ range N, erF d e (F k) := by
  simp only [erF,mul_sum,sum_comm (t := range N)]
def den (d : ℕ) := pr (dA d) * pr (dB d)
lemma dp_pos (d) : 0 < pa (dA d) + pa (dB d) := pa2 (Nat.succ_pos _) _
lemma rpp {a} (h : 0 < a) (b) : Rapid (pr a * pr b) := by
  have := tpr h
  --> this : Trial (pr a)
  rcases b.eq_zero_or_pos with rfl|k
  --> ⊢ Rapid (pr a * pr 0)
  · simpa [Pi.mul_def,pr_s (i := 0) (by decide)] using this.rapid
  --> k : b > 0
  · have := tpr k; rw [Pi.mul_def]; /-> this : Trial (pr b)  ⊢ Rapid fun i => pr a i * pr b i -/ fun_prop
lemma rden (d) : Rapid (den d) := rpp (Nat.succ_pos _) _
lemma JC_eq (d e) : J KC (den d) (den e) = erF d e fun n => fC d e n (bz (dal d e*dR d e)) := by
  simp only [fC,bn_eq]; rw [erF_mul,erF_eq,J_C]
  --> ⊢ ∫ (x : Space) (y : Space), den d x * den e y / ‖x - y‖ = cpi * √(Real.pi / (dp d + dp e)) / (dp d * dp e) * hs2 d e fun t s => (-1) ^ (s 0 + s 1 + s 2) * gc3 (t + s) (dC d - dC e) fun n => (-2 * dal d e) ^ n * boys n (dal d e * dR d e)
  refine (gto_repulsion (dp_pos d) (dp_pos e)).trans ?_
  simp only [hermiteCoulomb_eq_sum,zero_add]; rfl
lemma wG {a : ℝ} (h : 0 ≤ a) (c : Space) : Weight fun x : Space => Real.exp (-a*‖x-c‖^2) := by fun_prop (disch := assumption)
lemma hg_eq (p t X) : hermiteGauss p t X = gc3 t X fun n => (-2*p)^n * Real.exp (-p*(X 0^2+X 1^2+X 2^2)) := by
  trans HermiteGaussian.D (t 2) p (X 2) * HermiteGaussian.D (t 1) p (X 1) * HermiteGaussian.D (t 0) p (X 0)
  --> ⊢ hermiteGauss p t X = HermiteGaussian.D (t 2) p (X.ofLp 2) * HermiteGaussian.D (t 1) p (X.ofLp 1) * HermiteGaussian.D (t 0) p (X.ofLp 0)
  · simp only [hermiteGauss,HermiteGaussian.D,nsq,Fin.prod_univ_three,mul_add,Real.exp_add]; ring
  --> ⊢ HermiteGaussian.D (t 2) p (X.ofLp 2) * HermiteGaussian.D (t 1) p (X.ofLp 1) * HermiteGaussian.D (t 0) p (X.ofLp 0) = …
  simp only [HermiteGaussian.D_eq_sum (Nat.lt_add_one _),gc3,gc,ws]
  rw [mul_sum]; refine sr fun i _ => ?_
  --> i : ℕ;  x✝ : i < t 0 + 1  ⊢ (long)
  rw [mul_sum,sum_mul,mul_sum]; refine sr fun j _ => ?_
  --> j : ℕ;  x✝ : j < t 1 + 1  ⊢ (long)
  simp only [sum_mul,mul_sum,mul_add,Real.exp_add,pow_add]; exact sr fun _ _ => by ring
def KS (x : Space) := ∑ k ∈ range NK, sc k * Real.exp (-sa k*‖x‖^2)
lemma wsa (k) : Weight fun x : Space => Real.exp (-sa k*‖x‖^2) := by simpa using wG (a := sa k) (abs_nonneg _) 0
lemma wKS : Weight KS := by
  unfold KS; generalize NK = n
  --> n : ℕ  ⊢ Weight fun x => ∑ k ∈ range n, sc k * Real.exp (-sa k * ‖x‖ ^ 2)
  induction n with
  --> ⊢ Weight fun x => ∑ k ∈ range 0, sc k * Real.exp (-sa k * ‖x‖ ^ 2)
  | zero => simp; /-> ⊢ Weight fun x => 0 -/ fun_prop
  --> h : Weight fun x => ∑ k ∈ range n, sc k * Real.exp (-sa k * ‖x‖ ^ 2)
  --> ⊢ Weight fun x => ∑ k ∈ range (n + 1), sc k * Real.exp (-sa k * ‖x‖ ^ 2)
  | succ n h => simp only [sum_range_succ]; /-> ⊢ Weight fun x => ∑ k ∈ range n, sc k * Real.exp (-sa k * ‖x‖ ^ 2) + sc n * Real.exp (-sa n * ‖x‖ ^ 2) -/ exact h.add ((wsa n).const_mul _)
lemma JS_eq (d e) : J KS (den d) (den e) = erF d e (fG d e) := by
  have i (k) := J_prod (wsa k) (rden d) (rden e)
  --> i : ∀ (k : ℕ), Integrable (Function.uncurry fun x y => den d x * den e y * Real.exp (-sa k * ‖x - y‖ ^ 2)) (volume.prod volume)
  trans ∑ k ∈ range NK, sc k * J (fun x => Real.exp (-sa k*‖x‖^2)) (den d) (den e)
  --> ⊢ J KS (den d) (den e) = ∑ k ∈ range NK, sc k * J (fun x => Real.exp (-sa k * ‖x‖ ^ 2)) (den d) (den e)
  · simp only [J,integral_integral (i _),integral_integral (J_prod wKS (rden d) (rden e))]
    --> ⊢ ∫ (z : Space × Space), den d z.1 * den e z.2 * KS (z.1 - z.2) ∂volume.prod volume = ∑ x ∈ range NK, sc x * ∫ (z : Space × Space), den d z.1 * den e z.2 * Real.exp (-sa x * ‖z.1 - z.2‖ ^ 2) ∂volume.prod volume
    simp only [← integral_const_mul]; rw [← integral_finsetSum _ fun k _ => by exact (i k).const_mul _]
    --> ⊢ … = ∫ (a : Space × Space), ∑ i ∈ range NK, sc i * (den d a.1 * den e a.2 * Real.exp (-sa i * ‖a.1 - a.2‖ ^ 2)) ∂volume.prod volume
    simp only [KS,mul_sum,mul_left_comm]
  --> ⊢ ∑ k ∈ range NK, sc k * J (fun x => Real.exp (-sa k * ‖x‖ ^ 2)) (den d) (den e) = erF d e (fG d e)
  unfold fG; simp only; rw [erF_mul,erF_sum,mul_sum]; refine sr fun k _ => ?_
  --> k : ℕ;  x✝ : k < NK
  --> ⊢ … = √(Real.pi / (dp d + dp e)) ^ 3 * erF d e fun n => sc k * (√(Real.pi / (dal d e + sa k)) ^ 3 * ((-2 * (dal d e * sa k / (dal d e + sa k))) ^ n * Real.exp (-(dal d e * sa k / (dal d e + sa k)) * dR d e)))
  rw [erF_mul,mul_left_comm,← erF_mul,erF_eq]; congr 1
  --> ⊢ … = hs2 d e fun t s => (-1) ^ (s 0 + s 1 + s 2) * gc3 (t + s) (dC d - dC e) fun n => √(Real.pi / (dp d + dp e)) ^ 3 * …
  refine (gto_interaction (dp_pos d) (dp_pos e) (wsa k)).trans (congrArg (hs2 d e) ?_)
  --> ⊢ (fun t s => ∫ (x : Space) (y : Space), hermiteGauss (pa (dA d) + pa (dB d)) t (productCentre (pa (dA d)) (pC (dA d)) (pa (dB d)) (pC (dB d)) - x) * hermiteGauss (pa (dA e) + pa (dB e)) s (productCentre (pa (dA e)) (pC (dA e)) (pa (dB e)) (pC (dB e)) - y) * Real.exp (-sa k * ‖x - y‖ ^ 2)) = …
  ext t s; have := dp_pos d; have := dp_pos e
  --> t s : Fin 3 → ℕ;  this✝ : 0 < pa (dA d) + pa (dB d);  this : 0 < pa (dA e) + pa (dB e)  ⊢ (long)
  have m (t X c) (F : ℕ → ℝ) : gc3 t X (fun n => c*F n) = c*gc3 t X F := by simp only [gc3,gc,ws,mul_left_comm _ c,← mul_sum]
  rw [hermiteGauss_interaction (dp_pos d) (dp_pos e) (wsa k),hermiteGauss_gaussian (q := sa k) (by positivity) (abs_nonneg _),hg_eq,m,m,mul_assoc]; rfl
def KM (m : ℕ) := if m = 1 then KS else KC
lemma wKM (m) : Weight (KM m) := by unfold KM; split_ifs; /-> h✝ : m = 1  ⊢ Weight KS -/ exacts [wKS,wKC]
lemma rKM (m x y) (h : ‖x‖ = ‖y‖) : KM m x = KM m y := by unfold KM; /-> ⊢ (if m = 1 then KS else KC) x = (if m = 1 then KS else KC) y -/ split_ifs <;> simp only [KS,KC,h]
lemma ers_eq (h : Ints.Facts) (m) {d e} (hd : d < ND) (he : e < ND) : ers m d e = J (KM m) (den d) (den e) := by
  have a {a b} (h : same a b = 1) : pa a = pa b ∧ ∀ k < 3, pc a k = pc b k := by
    obtain ⟨x,y,z⟩ := one_if.1 h; /-> x : pa a = pa b;  y : atom a = atom b;  z : ∀ k < 3, pc0 a k = pc0 b k -/ exact ⟨x,fun k hk => by simp only [pc,y,z k hk]⟩
  have b {d} (hd : d < ND) : dp (rep (sid d)) = dp d ∧ ∀ k < 3, dc (rep (sid d)) k = dc d k := by
    have x := a (h.1 d hd).1; have y := a (h.1 d hd).2
    --> x : pa (dA (rep (sid d))) = pa (dA d) ∧ ∀ k < 3, pc (dA (rep (sid d))) k = pc (dA d) k
    --> y : pa (dB (rep (sid d))) = pa (dB d) ∧ ∀ k < 3, pc (dB (rep (sid d))) k = pc (dB d) k
    simp +contextual [dp,dc,x.1,y.1,x.2,y.2]
  have c {d e} (hd : d < ND) (he : e < ND) : er m d e = J (KM m) (den d) (den e) := by
    change erF d e (fun n => fT m (sid d) (sid e) n) = _
    --> ⊢ (erF d e fun n => fT m (sid d) (sid e) n) = J (KM m) (den d) (den e)
    simp only [fT_eq,KM]; split_ifs <;> simp only [JS_eq,JC_eq] <;> refine congrArg _ (funext fun n => ?_) <;>
      simp (disch := omega) only [fG,fC,bzs,dal,dR,(b hd).1,(b he).1,(b hd).2,(b he).2]
  unfold ers; split_ifs; /-> h✝ : sid e ≤ sid d  ⊢ er m d e = J (KM m) (den d) (den e) -/ exact c hd he
  --> h✝ : ¬sid e ≤ sid d  ⊢ er m e d = J (KM m) (den d) (den e)
  rw [c he hd,J_comm (wKM m) (rKM m) (rden _) (rden _)]
lemma pid_lt (a b) : pid a b < ND := Nat.mod_lt _ (by decide)
lemma den_pid {a b} (h : pok a b = 1) : den (pid a b) = pr a * pr b := by
  rcases one_if.1 h with h|h <;> rw [den,h.1,h.2]; /-> h : dA (pid a b) = b ∧ dB (pid a b) = a  ⊢ pr b * pr a = pr a * pr b -/ exact mul_comm ..
lemma pr_par {a} (h : pc a 2 = 0) : Par (pr a) (pl a 2) := fun x => by
  --> ⊢ pr a (mir x) = (-1) ^ pl a 2 * pr a x
  simp [pr,gto,nsq,Fin.prod_univ_three,mir_eq,pC,h]; rw [neg_pow]; /-> ⊢ (x.ofLp 0 - pc a 0) ^ pl a 0 * (x.ofLp 1 - pc a 1) ^ pl a 1 * ((-1) ^ pl a 2 * x.ofLp 2 ^ pl a 2) * Real.exp (-(pa a * ((x.ofLp 0 - pc a 0) ^ 2 + (x.ofLp 1 - pc a 1) ^ 2 + x.ofLp 2 ^ 2))) = (-1) ^ pl a 2 * ((x.ofLp 0 - pc a 0) ^ pl a 0 * (x.ofLp 1 - pc a 1) ^ pl a 1 * x.ofLp 2 ^ pl a 2 * Real.exp (-(pa a * ((x.ofLp 0 - pc a 0) ^ 2 + (x.ofLp 1 - pc a 1) ^ 2 + x.ofLp 2 ^ 2)))) -/ ring
lemma J_mul {K f g : Space → ℝ} (hK : Weight K) (hf : Rapid f) (hg : Trial g) (n) (c : ℕ → ℝ) (G : ℕ → Space → ℝ) (hG : ∀ i, Trial (G i)) :
    J K f (g * fun y => ∑ i ∈ range n, c i * G i y) = ∑ i ∈ range n, c i * J K f (g * G i) := by
  rw [← J_sum hK hf _ _ _ fun i => by rw [Pi.mul_def]; fun_prop]; /-> ⊢ J K f (g * fun y => ∑ i ∈ range n, c i * G i y) = J K f fun y => ∑ i ∈ range n, c i * (g * G i) y -/ simp only [Pi.mul_def,mul_sum,mul_left_comm]
lemma rmul {f g : Space → ℝ} (a : Trial f) (b : Trial g) : Rapid (f*g) := by rw [Pi.mul_def]; fun_prop
end W
end
end

-- Module Orbs
def Orbs.Facts : Prop :=
  (∀ «a» : ℕ, «a» < Numerics.«nL» → (((Numerics.«pc» (Numerics.«oL» + «a») (2 : ℕ)) = (0 : ℝ)) ∧ (∀ «b» : ℕ, «b» < Numerics.«nL» → ((Numerics.«pok» (Numerics.«oL» + «a») (Numerics.«oL» + «b»)) = (1 : ℕ))))) ∧
  (∀ «a» : ℕ, «a» < Numerics.«nU» → (((Numerics.«pc» (Numerics.«oU» + «a») (2 : ℕ)) = (0 : ℝ)) ∧ (∀ «b» : ℕ, «b» < Numerics.«nU» → ((Numerics.«pok» (Numerics.«oU» + «a») (Numerics.«oU» + «b»)) = (1 : ℕ))))) ∧
  (∀ «i» : ℕ, «i» < Numerics.«MU» → (((0 : ℝ) < (Numerics.«WU» «i» «i»)) ∧ (∀ «a» : ℕ, «a» < Numerics.«nU» → ((((Numerics.«zpU» «a») % (2 : ℕ)) = (Numerics.«parU» «i»)) ∨ ((Numerics.«CU» «i» «a») = (0 : ℝ)))))) ∧
  True
section
noncomputable section
namespace W
open Finset QM Numerics
lemma gz_eq (h : Ints.Facts) (m) {d e} (hd : d < ND) (he : e < ND) : gz m d e = J (KM m) (den d) (den e) := by
  unfold gz; split_ifs with k
  --> k : (dl d 2 + dl e 2) % 2 = 1 ∧ pc (dA d) 2 = 0 ∧ pc (dB d) 2 = 0 ∧ pc (dA e) 2 = 0 ∧ pc (dB e) 2 = 0
  --> ⊢ 0 = J (KM m) (den d) (den e)
  · obtain ⟨k,a,b,c,d⟩ := k
    --> hd : d✝ < ND;  k : (dl d✝ 2 + dl e 2) % 2 = 1;  a : pc (dA d✝) 2 = 0;  b : pc (dB d✝) 2 = 0
    --> c : pc (dA e) 2 = 0;  d : pc (dB e) 2 = 0  ⊢ 0 = J (KM m) (den d✝) (den e)
    exact (J_par (rKM m) ((pr_par a).mul (pr_par b)) ((pr_par c).mul (pr_par d)) k).symm
  --> k : ¬((dl d 2 + dl e 2) % 2 = 1 ∧ pc (dA d) 2 = 0 ∧ pc (dB d) 2 = 0 ∧ pc (dA e) 2 = 0 ∧ pc (dB e) 2 = 0)
  --> ⊢ ers m d e = J (KM m) (den d) (den e)
  exact ers_eq h m hd he
lemma ofL (h : Orbs.Facts) : ∀ a < nL, pc (oL+a) 2 = 0 ∧ ∀ b < nL, pok (oL+a) (oL+b) = 1 := h.1
lemma ofU (h : Orbs.Facts) : ∀ a < nU, pc (oU+a) 2 = 0 ∧ ∀ b < nU, pok (oU+a) (oU+b) = 1 := h.2.1
def bL (a : ℕ) := pr (oL+a)
lemma opL (a) : 0 < oL+a := Nat.add_pos_left (by decide) _
@[fun_prop] lemma tbL (a) : Trial (bL a) := tpr (opL a)
def fL (p : ℕ) := fun x => ∑ a ∈ range nL, CmL p a * bL a x
@[fun_prop] lemma tfL (a) : Trial (fL a) := by unfold fL; /-> ⊢ Trial fun x => ∑ a_1 ∈ range nL, CmL a a_1 * bL a_1 x -/ fun_prop
lemma pbL (k : Orbs.Facts) {a} (h : a < nL) : Par (bL a) (zpL a) := pr_par (ofL k a h).1
lemma pfL (k : Orbs.Facts) (p) : Par (fL p) (parL p) := fun x => by
  --> ⊢ fL p (mir x) = (-1) ^ parL p * fL p x
  simp only [fL,mul_sum,CmL]; refine sr fun a ha => ?_
  --> a : ℕ;  ha : a < nL
  --> ⊢ (if zpL a % 2 = parL p then CL p a else 0) * bL a (mir x) = (-1) ^ parL p * ((if zpL a % 2 = parL p then CL p a else 0) * bL a x)
  split_ifs with h; swap; /-> h : ¬zpL a % 2 = parL p  ⊢ 0 * bL a (mir x) = (-1) ^ parL p * (0 * bL a x) -/ simp
  --> h : zpL a % 2 = parL p  ⊢ CL p a * bL a (mir x) = (-1) ^ parL p * (CL p a * bL a x)
  rw [pbL k ha,← h,← neg_one_pow_eq_pow_mod_two]; /-> ⊢ CL p a * ((-1) ^ zpL a * bL a x) = (-1) ^ zpL a * (CL p a * bL a x) -/ ring
lemma moL_eq (h : Ints.Facts) (k : Orbs.Facts) (p q r s) : moL p q r s = J (KM 1) (fL p*fL q) (fL r*fL s) := by
  have cm {f g} := J_comm (f := f) (g := g) (wKM 1) (rKM 1)
  --> cm : ∀ {f g : Space → ℝ}, Rapid f → Rapid g → J (KM 1) f g = J (KM 1) g f
  have st {f g m n} (p) (T : ℕ → ℝ) (hf : Rapid f) (hg : Trial g) (a : Par f m) (b : Par g n) (e : ∀ x < nL, T x = J (KM 1) f (g*bL x)) :
      (if (m+(n+parL p))%2=1 then 0 else ∑ x ∈ range nL, if zpL x%2=parL p then CL p x*T x else 0) = J (KM 1) f (g*fL p) := by
    split_ifs with c; /-> c : (m + (n + parL p)) % 2 = 1  ⊢ 0 = J (KM 1) f (g * fL p) -/ exact (J_par (rKM 1) a (b.mul (pfL k p)) c).symm
    --> c : ¬(m + (n + parL p)) % 2 = 1
    --> ⊢ (∑ x ∈ range nL, if zpL x % 2 = parL p then CL p x * T x else 0) = J (KM 1) f (g * fL p)
    unfold fL; rw [J_mul (wKM 1) hf hg _ _ _ tbL]; /-> ⊢ … = ∑ i ∈ range nL, CmL p i * J (KM 1) f (g * bL i) -/ exact sr fun x hx => by simp [CmL,e x hx]
  have c0 (a b) : GGL a b = gz 1 a b := by unfold GGL GGLT; /-> ⊢ (have i := if a - doL < (dnL + 1) / 2 then a - doL else dnL - 1 - (a - doL); have j := if a - doL < (dnL + 1) / 2 then b - doL else dnL - (b - doL); if (doL + if j ≤ i then i else dnL - 1 - i) = a ∧ (doL + if j ≤ i then j else dnL - j) = b then gz 1 (doL + if j ≤ i then i else dnL - 1 - i) (doL + if j ≤ i then j else dnL - j) else gz 1 a b) = gz 1 a b -/ exact cached (f := gz 1)
  have c1 (a b c d) : T1L a b c d = t1L a b c d := by unfold T1L T1LT; /-> ⊢ (have i := if a - 0 < (nL + 1) / 2 then a - 0 else nL - 1 - (a - 0); have j := if a - 0 < (nL + 1) / 2 then b - 0 else nL - (b - 0); if (0 + if j ≤ i then i else nL - 1 - i) = a ∧ (0 + if j ≤ i then j else nL - j) = b then t1L (0 + if j ≤ i then i else nL - 1 - i) (0 + if j ≤ i then j else nL - j) c d else t1L a b c d) = t1L a b c d -/ exact cached (f := fun a b => t1L a b c d)
  have c2 (a b c d) : T2L a b c d = t2L a b c d := by unfold T2L T2LT; /-> ⊢ (have i := if a - 0 < (nL + 1) / 2 then a - 0 else nL - 1 - (a - 0); have j := if a - 0 < (nL + 1) / 2 then b - 0 else nL - (b - 0); if (0 + if j ≤ i then i else nL - 1 - i) = a ∧ (0 + if j ≤ i then j else nL - j) = b then t2L (0 + if j ≤ i then i else nL - 1 - i) (0 + if j ≤ i then j else nL - j) c d else t2L a b c d) = t2L a b c d -/ exact cached (f := fun a b => t2L a b c d)
  have c3 (a b c d) : T3L a b c d = t3L a b c d := by unfold T3L T3LT; /-> ⊢ (have i := if a - 0 < (ML + 1) / 2 then a - 0 else ML - 1 - (a - 0); have j := if a - 0 < (ML + 1) / 2 then b - 0 else ML - (b - 0); if (0 + if j ≤ i then i else ML - 1 - i) = a ∧ (0 + if j ≤ i then j else ML - j) = b then t3L (0 + if j ≤ i then i else ML - 1 - i) (0 + if j ≤ i then j else ML - j) c d else t3L a b c d) = t3L a b c d -/ exact cached (f := fun a b => t3L a b c d)
  have c4 (a b c d) : T4L a b c d = t4L a b c d := by unfold T4L T4LT; /-> ⊢ (have i := if a - 0 < (ML + 1) / 2 then a - 0 else ML - 1 - (a - 0); have j := if a - 0 < (ML + 1) / 2 then b - 0 else ML - (b - 0); if (0 + if j ≤ i then i else ML - 1 - i) = a ∧ (0 + if j ≤ i then j else ML - j) = b then t4L (0 + if j ≤ i then i else ML - 1 - i) (0 + if j ≤ i then j else ML - j) c d else t4L a b c d) = t4L a b c d -/ exact cached (f := fun a b => t4L a b c d)
  have e1 {a b c} (p) (ha : a < nL) (hb : b < nL) (hc : c < nL) : t1L a b c p = J (KM 1) (bL a*bL b) (bL c*fL p) :=
    st p _ (rmul (tbL _) (tbL _)) (tbL _) ((pbL k ha).mul (pbL k hb)) (pbL k hc) fun x hx => by
      --> a b c : ℕ;  ha : a < nL;  hb : b < nL;  hc : c < nL;  x : ℕ;  hx : x < nL
      --> ⊢ G0L (pid (oL + a) (oL + b)) (pid (oL + c) (oL + x)) = J (KM 1) (bL a * bL b) (bL c * bL x)
      simp only [G0L,c0,gz_eq h _ (pid_lt _ _) (pid_lt _ _),den_pid ((ofL k a ha).2 b hb),den_pid ((ofL k c hc).2 x hx)]
      --> ⊢ (if pid (oL + c) (oL + x) ≤ pid (oL + a) (oL + b) then J (KM 1) (pr (oL + a) * pr (oL + b)) (pr (oL + c) * pr (oL + x)) else J (KM 1) (pr (oL + c) * pr (oL + x)) (pr (oL + a) * pr (oL + b))) = …
      split_ifs; rfl; /-> h✝ : ¬pid (oL + c) (oL + x) ≤ pid (oL + a) (oL + b)  ⊢ J (KM 1) (pr (oL + c) * pr (oL + x)) (pr (oL + a) * pr (oL + b)) = J (KM 1) (bL a * bL b) (bL c * bL x) -/ exact cm (rmul (tbL _) (tbL _)) (rmul (tbL _) (tbL _))
  have e2 {a b p q} (l : q ≤ p) (ha : a < nL) (hb : b < nL) : t2L a b p q = J (KM 1) (fL p*fL q) (bL a*bL b) := by
    rw [t2L,if_neg l.not_gt,cm (rmul (tfL _) (tfL _)) (rmul (tbL _) (tbL _))]
    --> ⊢ (if (zpL a + zpL b + (parL p + parL q)) % 2 = 1 then 0 else ∑ x ∈ range nL, if zpL x % 2 = parL q then CL q x * T1L a b x p else 0) = J (KM 1) (bL a * bL b) (fL p * fL q)
    exact st q _ (rmul (tbL _) (tbL _)) (tfL _) ((pbL k ha).mul (pbL k hb)) (pfL k _) fun x hx => by rw [c1,e1 _ ha hb hx,mul_comm (bL x)]
  have e3 {a p q} (r) (l : q ≤ p) (ha : a < nL) : t3L p q a r = J (KM 1) (fL p*fL q) (bL a*fL r) :=
    st r _ (rmul (tfL _) (tfL _)) (tbL _) ((pfL k _).mul (pfL k _)) (pbL k ha) fun x hx => by rw [c2,c2,e2 l ha hx,e2 l hx ha,mul_comm (bL x),ite_self]
  have e4 {p q} (l : q ≤ p) : t4L p q r s = J (KM 1) (fL p*fL q) (fL r*fL s) :=
    st s _ (rmul (tfL _) (tfL _)) (tfL _) ((pfL k _).mul (pfL k _)) (pfL k _) fun x hx => by rw [c3,e3 _ l hx,mul_comm (bL x)]
  unfold moL; split_ifs with l; rw [c4,e4 l]; /-> l : ¬q ≤ p  ⊢ T4L q p r s = J (KM 1) (fL p * fL q) (fL r * fL s) -/ rw [c4,e4 (by omega),mul_comm (fL q)]
lemma ovL (p q) : ∫ x, fL p x * fL q x = ∑ a ∈ range nL, ∑ b ∈ range nL, CmL p a * SL a b * CmL q b := by
  unfold fL; rw [integral_sum_mul_sum _ _ _ _ fun _ _ _ _ => by fun_prop]; /-> ⊢ ∑ i ∈ range nL, ∑ j ∈ range nL, (CmL p i * ∫ (x : Space), bL i x * bL j x) * CmL q j = … -/ simp only [bL,ovl_eq (opL _),SL]
def bU (a : ℕ) := pr (oU+a)
lemma opU (a) : 0 < oU+a := Nat.add_pos_left (by decide) _
@[fun_prop] lemma tbU (a) : Trial (bU a) := tpr (opU a)
def fU (p : ℕ) := fun x => ∑ a ∈ range nU, CmU p a * bU a x
@[fun_prop] lemma tfU (a) : Trial (fU a) := by unfold fU; /-> ⊢ Trial fun x => ∑ a_1 ∈ range nU, CmU a a_1 * bU a_1 x -/ fun_prop
lemma pbU (k : Orbs.Facts) {a} (h : a < nU) : Par (bU a) (zpU a) := pr_par (ofU k a h).1
lemma pfU (k : Orbs.Facts) (p) : Par (fU p) (parU p) := fun x => by
  --> ⊢ fU p (mir x) = (-1) ^ parU p * fU p x
  simp only [fU,mul_sum,CmU]; refine sr fun a ha => ?_
  --> a : ℕ;  ha : a < nU
  --> ⊢ (if zpU a % 2 = parU p then CU p a else 0) * bU a (mir x) = (-1) ^ parU p * ((if zpU a % 2 = parU p then CU p a else 0) * bU a x)
  split_ifs with h; swap; /-> h : ¬zpU a % 2 = parU p  ⊢ 0 * bU a (mir x) = (-1) ^ parU p * (0 * bU a x) -/ simp
  --> h : zpU a % 2 = parU p  ⊢ CU p a * bU a (mir x) = (-1) ^ parU p * (CU p a * bU a x)
  rw [pbU k ha,← h,← neg_one_pow_eq_pow_mod_two]; /-> ⊢ CU p a * ((-1) ^ zpU a * bU a x) = (-1) ^ zpU a * (CU p a * bU a x) -/ ring
lemma moU_eq (h : Ints.Facts) (k : Orbs.Facts) (p q r s) : moU p q r s = J (KM 2) (fU p*fU q) (fU r*fU s) := by
  have cm {f g} := J_comm (f := f) (g := g) (wKM 2) (rKM 2)
  --> cm : ∀ {f g : Space → ℝ}, Rapid f → Rapid g → J (KM 2) f g = J (KM 2) g f
  have st {f g m n} (p) (T : ℕ → ℝ) (hf : Rapid f) (hg : Trial g) (a : Par f m) (b : Par g n) (e : ∀ x < nU, T x = J (KM 2) f (g*bU x)) :
      (if (m+(n+parU p))%2=1 then 0 else ∑ x ∈ range nU, if zpU x%2=parU p then CU p x*T x else 0) = J (KM 2) f (g*fU p) := by
    split_ifs with c; /-> c : (m + (n + parU p)) % 2 = 1  ⊢ 0 = J (KM 2) f (g * fU p) -/ exact (J_par (rKM 2) a (b.mul (pfU k p)) c).symm
    --> c : ¬(m + (n + parU p)) % 2 = 1
    --> ⊢ (∑ x ∈ range nU, if zpU x % 2 = parU p then CU p x * T x else 0) = J (KM 2) f (g * fU p)
    unfold fU; rw [J_mul (wKM 2) hf hg _ _ _ tbU]; /-> ⊢ … = ∑ i ∈ range nU, CmU p i * J (KM 2) f (g * bU i) -/ exact sr fun x hx => by simp [CmU,e x hx]
  have c0 (a b) : GGU a b = gz 2 a b := by unfold GGU GGUT; /-> ⊢ (have i := if a - doU < (dnU + 1) / 2 then a - doU else dnU - 1 - (a - doU); have j := if a - doU < (dnU + 1) / 2 then b - doU else dnU - (b - doU); if (doU + if j ≤ i then i else dnU - 1 - i) = a ∧ (doU + if j ≤ i then j else dnU - j) = b then gz 2 (doU + if j ≤ i then i else dnU - 1 - i) (doU + if j ≤ i then j else dnU - j) else gz 2 a b) = gz 2 a b -/ exact cached (f := gz 2)
  have c1 (a b c d) : T1U a b c d = t1U a b c d := by unfold T1U T1UT; /-> ⊢ (have i := if a - 0 < (nU + 1) / 2 then a - 0 else nU - 1 - (a - 0); have j := if a - 0 < (nU + 1) / 2 then b - 0 else nU - (b - 0); if (0 + if j ≤ i then i else nU - 1 - i) = a ∧ (0 + if j ≤ i then j else nU - j) = b then t1U (0 + if j ≤ i then i else nU - 1 - i) (0 + if j ≤ i then j else nU - j) c d else t1U a b c d) = t1U a b c d -/ exact cached (f := fun a b => t1U a b c d)
  have c2 (a b c d) : T2U a b c d = t2U a b c d := by unfold T2U T2UT; /-> ⊢ (have i := if a - 0 < (nU + 1) / 2 then a - 0 else nU - 1 - (a - 0); have j := if a - 0 < (nU + 1) / 2 then b - 0 else nU - (b - 0); if (0 + if j ≤ i then i else nU - 1 - i) = a ∧ (0 + if j ≤ i then j else nU - j) = b then t2U (0 + if j ≤ i then i else nU - 1 - i) (0 + if j ≤ i then j else nU - j) c d else t2U a b c d) = t2U a b c d -/ exact cached (f := fun a b => t2U a b c d)
  have c3 (a b c d) : T3U a b c d = t3U a b c d := by unfold T3U T3UT; /-> ⊢ (have i := if a - 0 < (MU + 1) / 2 then a - 0 else MU - 1 - (a - 0); have j := if a - 0 < (MU + 1) / 2 then b - 0 else MU - (b - 0); if (0 + if j ≤ i then i else MU - 1 - i) = a ∧ (0 + if j ≤ i then j else MU - j) = b then t3U (0 + if j ≤ i then i else MU - 1 - i) (0 + if j ≤ i then j else MU - j) c d else t3U a b c d) = t3U a b c d -/ exact cached (f := fun a b => t3U a b c d)
  have c4 (a b c d) : T4U a b c d = t4U a b c d := by unfold T4U T4UT; /-> ⊢ (have i := if a - 0 < (MU + 1) / 2 then a - 0 else MU - 1 - (a - 0); have j := if a - 0 < (MU + 1) / 2 then b - 0 else MU - (b - 0); if (0 + if j ≤ i then i else MU - 1 - i) = a ∧ (0 + if j ≤ i then j else MU - j) = b then t4U (0 + if j ≤ i then i else MU - 1 - i) (0 + if j ≤ i then j else MU - j) c d else t4U a b c d) = t4U a b c d -/ exact cached (f := fun a b => t4U a b c d)
  have e1 {a b c} (p) (ha : a < nU) (hb : b < nU) (hc : c < nU) : t1U a b c p = J (KM 2) (bU a*bU b) (bU c*fU p) :=
    st p _ (rmul (tbU _) (tbU _)) (tbU _) ((pbU k ha).mul (pbU k hb)) (pbU k hc) fun x hx => by
      --> a b c : ℕ;  ha : a < nU;  hb : b < nU;  hc : c < nU;  x : ℕ;  hx : x < nU
      --> ⊢ G0U (pid (oU + a) (oU + b)) (pid (oU + c) (oU + x)) = J (KM 2) (bU a * bU b) (bU c * bU x)
      simp only [G0U,c0,gz_eq h _ (pid_lt _ _) (pid_lt _ _),den_pid ((ofU k a ha).2 b hb),den_pid ((ofU k c hc).2 x hx)]
      --> ⊢ (if pid (oU + c) (oU + x) ≤ pid (oU + a) (oU + b) then J (KM 2) (pr (oU + a) * pr (oU + b)) (pr (oU + c) * pr (oU + x)) else J (KM 2) (pr (oU + c) * pr (oU + x)) (pr (oU + a) * pr (oU + b))) = …
      split_ifs; rfl; /-> h✝ : ¬pid (oU + c) (oU + x) ≤ pid (oU + a) (oU + b)  ⊢ J (KM 2) (pr (oU + c) * pr (oU + x)) (pr (oU + a) * pr (oU + b)) = J (KM 2) (bU a * bU b) (bU c * bU x) -/ exact cm (rmul (tbU _) (tbU _)) (rmul (tbU _) (tbU _))
  have e2 {a b p q} (l : q ≤ p) (ha : a < nU) (hb : b < nU) : t2U a b p q = J (KM 2) (fU p*fU q) (bU a*bU b) := by
    rw [t2U,if_neg l.not_gt,cm (rmul (tfU _) (tfU _)) (rmul (tbU _) (tbU _))]
    --> ⊢ (if (zpU a + zpU b + (parU p + parU q)) % 2 = 1 then 0 else ∑ x ∈ range nU, if zpU x % 2 = parU q then CU q x * T1U a b x p else 0) = J (KM 2) (bU a * bU b) (fU p * fU q)
    exact st q _ (rmul (tbU _) (tbU _)) (tfU _) ((pbU k ha).mul (pbU k hb)) (pfU k _) fun x hx => by rw [c1,e1 _ ha hb hx,mul_comm (bU x)]
  have e3 {a p q} (r) (l : q ≤ p) (ha : a < nU) : t3U p q a r = J (KM 2) (fU p*fU q) (bU a*fU r) :=
    st r _ (rmul (tfU _) (tfU _)) (tbU _) ((pfU k _).mul (pfU k _)) (pbU k ha) fun x hx => by rw [c2,c2,e2 l ha hx,e2 l hx ha,mul_comm (bU x),ite_self]
  have e4 {p q} (l : q ≤ p) : t4U p q r s = J (KM 2) (fU p*fU q) (fU r*fU s) :=
    st s _ (rmul (tfU _) (tfU _)) (tfU _) ((pfU k _).mul (pfU k _)) (pfU k _) fun x hx => by rw [c3,e3 _ l hx,mul_comm (bU x)]
  unfold moU; split_ifs with l; rw [c4,e4 l]; /-> l : ¬q ≤ p  ⊢ T4U q p r s = J (KM 2) (fU p * fU q) (fU r * fU s) -/ rw [c4,e4 (by omega),mul_comm (fU q)]
lemma ovU (p q) : ∫ x, fU p x * fU q x = ∑ a ∈ range nU, ∑ b ∈ range nU, CmU p a * SU a b * CmU q b := by
  unfold fU; rw [integral_sum_mul_sum _ _ _ _ fun _ _ _ _ => by fun_prop]; /-> ⊢ ∑ i ∈ range nU, ∑ j ∈ range nU, (CmU p i * ∫ (x : Space), bU i x * bU j x) * CmU q j = … -/ simp only [bU,ovl_eq (opU _),SU]
end W
end
end

-- Module Cover
def Cover.Facts : Prop :=
  (∀ «g» : ℕ, «g» < (4096 : ℕ) → (∀ «w» : ℕ, «w» < (2 : ℕ) → ((Numerics.«cov» (90 : ℕ) «w» «g» (Numerics.«blo» («g» + (4096 : ℕ)) (0 : ℕ)) (Numerics.«bhi» («g» + (4096 : ℕ)) (0 : ℕ)) (Numerics.«blo» («g» + (4096 : ℕ)) (1 : ℕ)) (Numerics.«bhi» («g» + (4096 : ℕ)) (1 : ℕ)) … (the rest restates the numerics in Lean)
section
noncomputable section
namespace W
open Finset QM Numerics
lemma line_le (c l h t s : ℝ) (a : l ≤ s) (b : s < h) : Numerics.val c l t (slo c l h t) + slo c l h t * (s-t) ≤ c * Real.exp (-s) := by
  unfold Numerics.val slo; have p : 0 < h-l := by linarith
  split_ifs with u v
  --> u : c < 0
  --> ⊢ c * Real.exp (-l) + c * (Real.exp (-h) - Real.exp (-l)) / (h - l) * (t - l) + c * (Real.exp (-h) - Real.exp (-l)) / (h - l) * (s - t) ≤ c * Real.exp (-s)
  · have := convexOn_exp.2 (Set.mem_univ (-l)) (Set.mem_univ (-h)) (div_nonneg (sub_nonneg.2 b.le) p.le) (div_nonneg (sub_nonneg.2 a) p.le) (by field_simp; /-> ⊢ h - s + (s - l) = h - l -/ ring)
    --> this : Real.exp (((h - s) / (h - l)) • -l + ((s - l) / (h - l)) • -h) ≤ ((h - s) / (h - l)) • Real.exp (-l) + ((s - l) / (h - l)) • Real.exp (-h)
    simp only [smul_eq_mul] at this
    --> this : Real.exp ((h - s) / (h - l) * -l + (s - l) / (h - l) * -h) ≤ (h - s) / (h - l) * Real.exp (-l) + (s - l) / (h - l) * Real.exp (-h)
    rw [show (h-s)/(h-l)* -l+(s-l)/(h-l)* -h = -s by field_simp; ring] at this
    --> this : Real.exp (-s) ≤ (h - s) / (h - l) * Real.exp (-l) + (s - l) / (h - l) * Real.exp (-h)
    refine le_of_eq_of_le ?_ (mul_le_mul_of_nonpos_left this u.le); field_simp; /-> ⊢ c * (Real.exp (-l) * (h - l) + (Real.exp (-h) - Real.exp (-l)) * (t - l) + (Real.exp (-h) - Real.exp (-l)) * (s - t)) = c * (Real.exp (-l) * (h - s) + Real.exp (-h) * (s - l)) -/ ring
  --> u : ¬c < 0;  v : h < t + 2.0137
  --> ⊢ -(-c * Real.exp (-t)) + -c * Real.exp (-t) * (s - t) ≤ c * Real.exp (-s)
  · have := mul_le_mul_of_nonneg_left (Real.add_one_le_exp (t-s)) (mul_nonneg (not_lt.1 u) (Real.exp_nonneg (-t)))
    --> this : c * Real.exp (-t) * (t - s + 1) ≤ c * Real.exp (-t) * Real.exp (t - s)
    rw [show -s = -t+(t-s) by ring,Real.exp_add]; /-> ⊢ -(-c * Real.exp (-t)) + -c * Real.exp (-t) * (s - t) ≤ c * (Real.exp (-t) * Real.exp (t - s)) -/ linarith
  --> u : ¬c < 0;  v : ¬h < t + 2.0137  ⊢ -0 + 0 * (s - t) ≤ c * Real.exp (-s)
  · simpa using mul_nonneg (not_lt.1 u) (Real.exp_nonneg (-s))
lemma far_le (c : ℝ) {l s : ℝ} (h : l ≤ s) : min 0 c * Real.exp (-l) ≤ c * Real.exp (-s) :=
  (mul_le_mul_of_nonpos_left (Real.exp_le_exp.2 (neg_le_neg h)) (min_le_left _ _)).trans (mul_le_mul_of_nonneg_right (min_le_right _ _) (Real.exp_nonneg _))
def In (l h x : ℝ) := l ≤ x ∧ x ≤ h
lemma In.sq {l h x} (a : In l h x) (c : ℝ) : max 0 (max (l-c) (c-h))^2 ≤ (x-c)^2 ∧ (x-c)^2 ≤ max (h-c) (c-l)^2 := by
  obtain ⟨a,b⟩ := a
  --> a : l ≤ x;  b : x ≤ h
  rw [← sq_abs (x-c)]; /-> ⊢ max 0 (max (l - c) (c - h)) ^ 2 ≤ |x - c| ^ 2 ∧ |x - c| ^ 2 ≤ max (h - c) (c - l) ^ 2 -/ constructor <;> apply pow_le_pow_left₀ (by positivity) <;> grind
lemma In.lin {l h x} (a : In l h x) (g B : ℝ) : -((h-l)*|g|)+min 0 B*(h-l)^2/4 ≤ g*(2*(x-(l+h)/2))+B*(x-(l+h)/2)^2 := by
  obtain ⟨a,b⟩ := a
  --> a : l ≤ x;  b : x ≤ h
  apply add_le_add
  --> ⊢ -((h - l) * |g|) ≤ g * (2 * (x - (l + h) / 2))
  · rcases abs_cases g with k|k <;> rw [k.1] <;> nlinarith [k.2]
  --> ⊢ min 0 B * (h - l) ^ 2 / 4 ≤ B * (x - (l + h) / 2) ^ 2
  · have : (x-(l+h)/2)^2 ≤ (h-l)^2/4 := by nlinarith
    nlinarith [min_le_left 0 B,min_le_right 0 B,sq_nonneg (x-(l+h)/2)]
lemma In.sp {l h x} (a : In l h x) : In l ((l+h)/2) x ∨ In ((l+h)/2) h x := (le_total _ _).imp (⟨a.1,·⟩) (⟨·,a.2⟩)
def Fw (w : ℕ) (x y z : ℝ) := ∑ m ∈ range (NU+NS), cw w m * Real.exp (-tat m x y z)
def InB (g : ℕ) (x : ℕ → ℝ) := ∀ k < 3, In (blo g k) (bhi g k) (x k)
section
variable {l0 h0 l1 h1 l2 h2 : ℝ} {x : ℕ → ℝ} (a : In l0 h0 (x 0)) (b : In l1 h1 (x 1)) (c : In l2 h2 (x 2))
include a b c
lemma tb (m) : tlo m l0 h0 l1 h1 l2 h2 ≤ tat m (x 0) (x 1) (x 2) ∧ tat m (x 0) (x 1) (x 2) < thi m l0 h0 l1 h1 l2 h2 :=
  ⟨mul_le_mul_of_nonneg_left (add_le_add_three (a.sq _).1 (b.sq _).1 (c.sq _).1) (pa_nn m),
   lt_add_of_le_of_pos (mul_le_mul_of_nonneg_left (add_le_add_three (a.sq _).2 (b.sq _).2 (c.sq _).2) (pa_nn m)) (by norm_num [hep])⟩
lemma leaf_le (w g) (G : InB (g+4096) x) : leaf w g l0 h0 l1 h1 l2 h2 ≤ Fw w (x 0) (x 1) (x 2) := by
  unfold leaf; extract_lets z0 z1 z2 L T B
  --> z0 z1 z2 : ℝ;  L T B : ℕ → ℝ  ⊢ (long)
  have e (k : ℕ) (z : ℝ) {l h} (a : In l h (x k)) := a.lin (∑ m ∈ range (NU+NS), if near w g m = 1 then B m*pa m*(z-pc m k) else 0) (∑ m ∈ range (NU+NS), if near w g m = 1 then B m*pa m else 0)
  have s := add_le_add (le_refl (far w g + ∑ m ∈ range (NU+NS), if near w g m = 1 then Numerics.val (cw w m) (L m) (T m) (B m) else 0)) (add_le_add_three (e 0 z0 a) (e 1 z1 b) (e 2 z2 c))
  refine le_trans (le_of_eq (by ring)) (s.trans ?_)
  simp only [far,sum_mul,← sum_add_distrib]; refine sum_le_sum fun m _ => ?_
  --> m : ℕ;  x✝ : m ∈ range (NU + NS)  ⊢ (long)
  split_ifs with h
  --> h : near w g m = 1
  --> ⊢ 0 + Numerics.val (cw w m) (L m) (T m) (B m) + (B m * pa m * (z0 - pc m 0) * (2 * (x 0 - (l0 + h0) / 2)) + B m * pa m * (x 0 - (l0 + h0) / 2) ^ 2 + (B m * pa m * (z1 - pc m 1) * (2 * (x 1 - (l1 + h1) / 2)) + B m * pa m * (x 1 - (l1 + h1) / 2) ^ 2) + (B m * pa m * (z2 - pc m 2) * (2 * (x 2 - (l2 + h2) / 2)) + B m * pa m * (x 2 - (l2 + h2) / 2) ^ 2)) ≤ cw w m * Real.exp (-tat m (x 0) (x 1) (x 2))
  · refine le_of_eq_of_le ?_ (line_le _ _ _ (tat m z0 z1 z2) _ (tb a b c m).1 (tb a b c m).2)
    --> ⊢ … = Numerics.val (cw w m) (tlo m l0 h0 l1 h1 l2 h2) (tat m z0 z1 z2) (slo (cw w m) (tlo m l0 h0 l1 h1 l2 h2) (thi m l0 h0 l1 h1 l2 h2) (tat m z0 z1 z2)) + slo (cw w m) (tlo m l0 h0 l1 h1 l2 h2) (thi m l0 h0 l1 h1 l2 h2) (tat m z0 z1 z2) * (tat m (x 0) (x 1) (x 2) - tat m z0 z1 z2)
    simp only [B,L,T,if_pos h]; generalize slo _ _ _ _ = v; generalize Numerics.val _ _ _ _ = u
    --> v u : ℝ
    --> ⊢ 0 + u + (v * pa m * (z0 - pc m 0) * (2 * (x 0 - (l0 + h0) / 2)) + v * pa m * (x 0 - (l0 + h0) / 2) ^ 2 + (v * pa m * (z1 - pc m 1) * (2 * (x 1 - (l1 + h1) / 2)) + v * pa m * (x 1 - (l1 + h1) / 2) ^ 2) + (v * pa m * (z2 - pc m 2) * (2 * (x 2 - (l2 + h2) / 2)) + v * pa m * (x 2 - (l2 + h2) / 2) ^ 2)) = u + v * …
    simp only [tat,z0,z1,z2]; /-> ⊢ 0 + u + (v * pa m * ((l0 + h0) / 2 - pc m 0) * (2 * (x 0 - (l0 + h0) / 2)) + … + (v * pa m * ((l1 + h1) / 2 - pc m 1) * (2 * (x 1 - (l1 + h1) / 2)) + …) + (v * pa m * ((l2 + h2) / 2 - pc m 2) * (2 * (x 2 - (l2 + h2) / 2)) + …)) = u + v * (pa m * ((x 0 - pc m 0) ^ 2 + (x 1 - pc m 1) ^ 2 + (x 2 - pc m 2) ^ 2) - pa m * (((l0 + h0) / 2 - pc m 0) ^ 2 + ((l1 + h1) / 2 - pc m 1) ^ 2 + ((l2 + h2) / 2 - pc m 2) ^ 2)) -/ ring
  --> h : ¬near w g m = 1
  --> ⊢ min 0 (cw w m) * Real.exp (-tlo m (blo (g + 4096) 0) (bhi (g + 4096) 0) (blo (g + 4096) 1) (bhi (g + 4096) 1) (blo (g + 4096) 2) (bhi (g + 4096) 2)) + 0 + (0 * (2 * (x 0 - (l0 + h0) / 2)) + 0 * (x 0 - (l0 + h0) / 2) ^ 2 + (0 * (2 * (x 1 - (l1 + h1) / 2)) + 0 * (x 1 - (l1 + h1) / 2) ^ 2) + (0 * (2 * (x 2 - (l2 + h2) / 2)) + 0 * (x 2 - (l2 + h2) / 2) ^ 2)) ≤ cw w m * Real.exp (-tat m (x 0) (x 1) (x 2))
  · simpa using far_le (cw w m) (tb (G 0 (by omega)) (G 1 (by omega)) (G 2 (by omega)) m).1
lemma cov_le (n w g) (G : InB (g+4096) x) (h : cov n w g l0 h0 l1 h1 l2 h2 = 1) : 0 ≤ Fw w (x 0) (x 1) (x 2) := by
  induction n generalizing l0 h0 l1 h1 l2 h2 with
  --> h : cov 0 w g l0 h0 l1 h1 l2 h2 = 1
  | zero => rw [cov] at h; simp at h
  | succ n ih =>
    --> ih : ∀ {l0 h0 l1 h1 l2 h2 : ℝ}, In l0 h0 (x 0) → In l1 h1 (x 1) → In l2 h2 (x 2) → cov n w g l0 h0 l1 h1 l2 h2 = 1 → 0 ≤ Fw w (x 0) (x 1) (x 2)
    --> h : cov (n + 1) w g l0 h0 l1 h1 l2 h2 = 1
    rw [cov,if_neg (by omega),one_if,Nat.add_sub_cancel] at h
    --> h : if 0 < leaf w g l0 h0 l1 h1 l2 h2 then 0 = 0 else if h1 - l1 ≤ h0 - l0 ∧ h2 - l2 ≤ h0 - l0 then cov n w g l0 ((l0 + h0) / 2) l1 h1 l2 h2 = 1 ∧ cov n w g ((l0 + h0) / 2) h0 l1 h1 l2 h2 = 1 else if h2 - l2 ≤ h1 - l1 then cov n w g l0 h0 l1 ((l1 + h1) / 2) l2 h2 = 1 ∧ cov n w g l0 h0 ((l1 + h1) / 2) h1 l2 h2 = 1 else cov n w g l0 h0 l1 h1 l2 ((l2 + h2) / 2) = 1 ∧ cov n w g l0 h0 l1 h1 ((l2 + h2) / 2) h2 = 1
    split_ifs at h with u
    --> u : 0 < leaf w g l0 h0 l1 h1 l2 h2;  h : 0 = 0
    · exact u.le.trans (leaf_le a b c w g G)
    --> u : ¬0 < leaf w g l0 h0 l1 h1 l2 h2;  h✝ : h1 - l1 ≤ h0 - l0 ∧ h2 - l2 ≤ h0 - l0
    --> h : cov n w g l0 ((l0 + h0) / 2) l1 h1 l2 h2 = 1 ∧ cov n w g ((l0 + h0) / 2) h0 l1 h1 l2 h2 = 1
    · exact a.sp.elim (ih · b c h.1) (ih · b c h.2)
    --> u : ¬0 < leaf w g l0 h0 l1 h1 l2 h2;  h✝¹ : ¬(h1 - l1 ≤ h0 - l0 ∧ h2 - l2 ≤ h0 - l0)
    --> h✝ : h2 - l2 ≤ h1 - l1
    --> h : cov n w g l0 h0 l1 ((l1 + h1) / 2) l2 h2 = 1 ∧ cov n w g l0 h0 ((l1 + h1) / 2) h1 l2 h2 = 1
    · exact b.sp.elim (ih a · c h.1) (ih a · c h.2)
    --> u : ¬0 < leaf w g l0 h0 l1 h1 l2 h2;  h✝¹ : ¬(h1 - l1 ≤ h0 - l0 ∧ h2 - l2 ≤ h0 - l0)
    --> h✝ : ¬h2 - l2 ≤ h1 - l1
    --> h : cov n w g l0 h0 l1 h1 l2 ((l2 + h2) / 2) = 1 ∧ cov n w g l0 h0 l1 h1 ((l2 + h2) / 2) h2 = 1
    · exact c.sp.elim (ih a b · h.1) (ih a b · h.2)
end
lemma cover0 (h : Cover.Facts) (w) (hw : w < 2) (x : ℕ → ℝ) : 0 ≤ Fw w (x 0) (x 1) (x 2) := by
  obtain ⟨a,b,c,d,-⟩ := h
  --> a : ∀ g < 4096, ∀ w < 2, cov 90 w g (blo (g + 4096) 0) (bhi (g + 4096) 0) (blo (g + 4096) 1) (bhi (g + 4096) 1) (blo (g + 4096) 2) (bhi (g + 4096) 2) = 1
  --> b : ∀ g < 4096, g = 0 ∨ bax g < 3 ∧ blo (2 * g + 1) (bax g) ≤ bhi (2 * g) (bax g) ∧ ∀ k < 3, blo (2 * g) k = blo g k ∧ bhi (2 * g + 1) k = bhi g k ∧ (k = bax g ∨ bhi (2 * g) k = bhi g k ∧ blo (2 * g + 1) k = blo g k)
  --> c : ∀ k < 3, blo 1 k = -128 ∧ bhi 1 k = 128 ∧ ∀ m < NU + NS, |pc m k| ≤ 28
  --> d : ∀ w < 2, 0 ≤ ∑ m ∈ range (NU + NS), if m = 0 then cw w m else min 0 (cw w m) * Real.exp (-(pa m * 10000))
  by_cases r : InB 1 x
  --> r : InB 1 x
  · have (n : ℕ) : ∀ g, 4096 ≤ g+n → 0 < g → g < 8192 → InB g x → ∃ g < 4096, InB (g+4096) x := by
      induction n with
      --> ⊢ ∀ (g : ℕ), 4096 ≤ g + 0 → 0 < g → g < 8192 → InB g x → ∃ g < 4096, InB (g + 4096) x
      | zero => exact fun g p _ q G => ⟨g-4096,by omega,by rwa [Nat.sub_add_cancel (by omega)]⟩
      | succ n ih =>
        --> ih : ∀ (g : ℕ), 4096 ≤ g + n → 0 < g → g < 8192 → InB g x → ∃ g < 4096, InB (g + 4096) x
        --> ⊢ ∀ (g : ℕ), 4096 ≤ g + (n + 1) → 0 < g → g < 8192 → InB g x → ∃ g < 4096, InB (g + 4096) x
        intro g p o q G
        --> g : ℕ;  p : 4096 ≤ g + (n + 1);  o : 0 < g;  q : g < 8192;  G : InB g x
        by_cases l : 4096 ≤ g; /-> l : 4096 ≤ g -/ exact ih g (by omega) o q G
        --> l : ¬4096 ≤ g
        obtain ⟨_,u,v⟩ := (b g (by omega)).resolve_left o.ne'
        --> left✝ : bax g < 3;  u : blo (2 * g + 1) (bax g) ≤ bhi (2 * g) (bax g)
        --> v : ∀ k < 3, blo (2 * g) k = blo g k ∧ bhi (2 * g + 1) k = bhi g k ∧ (k = bax g ∨ bhi (2 * g) k = bhi g k ∧ blo (2 * g + 1) k = blo g k)
        rcases le_total (x (bax g)) (bhi (2*g) (bax g)) with s|s
        --> s : x (bax g) ≤ bhi (2 * g) (bax g)
        on_goal 1 => apply ih (2*g) (by omega) (by omega) (by omega)
        on_goal 2 => apply ih (2*g+1) (by omega) (by omega) (by omega)
        --> ⊢ InB (2 * g) x
        all_goals
          intro k hk; obtain ⟨_,_⟩ := G k hk
          obtain ⟨_,_,rfl|⟨_,_⟩⟩ := v k hk <;> constructor <;> linarith
    obtain ⟨g,l,G⟩ := this 4096 1 (by omega) (by omega) (by omega) r
    --> g : ℕ;  l : g < 4096;  G : InB (g + 4096) x
    exact cov_le (G 0 (by omega)) (G 1 (by omega)) (G 2 (by omega)) _ _ _ G (a g l w hw)
  --> r : ¬InB 1 x
  refine (d w hw).trans (sum_le_sum fun m hm => ?_)
  --> m : ℕ;  hm : m ∈ range (NU + NS)
  --> ⊢ (if m = 0 then cw w m else min 0 (cw w m) * Real.exp (-(pa m * 10000))) ≤ cw w m * Real.exp (-tat m (x 0) (x 1) (x 2))
  split_ifs with z; /-> z : m = 0  ⊢ cw w m ≤ cw w m * Real.exp (-tat m (x 0) (x 1) (x 2)) -/ simp [z,tat]
  --> z : ¬m = 0
  --> ⊢ min 0 (cw w m) * Real.exp (-(pa m * 10000)) ≤ cw w m * Real.exp (-tat m (x 0) (x 1) (x 2))
  refine far_le _ (mul_le_mul_of_nonneg_left ?_ (pa_nn m))
  --> ⊢ 10000 ≤ (x 0 - pc m 0) ^ 2 + (x 1 - pc m 1) ^ 2 + (x 2 - pc m 2) ^ 2
  by_contra n; refine r fun k hk => ?_
  --> n : ¬10000 ≤ (x 0 - pc m 0) ^ 2 + (x 1 - pc m 1) ^ 2 + (x 2 - pc m 2) ^ 2;  k : ℕ;  hk : k < 3
  --> ⊢ In (blo 1 k) (bhi 1 k) (x k)
  obtain ⟨p,q,s⟩ := c k hk; have s := abs_le.1 (s m (mem_range.1 hm))
  --> p : blo 1 k = -128;  q : bhi 1 k = 128;  s✝ : ∀ m < NU + NS, |pc m k| ≤ 28
  --> s : -28 ≤ pc m k ∧ pc m k ≤ 28
  have : (x k-pc m k)^2 ≤ 100^2 := by
    interval_cases k <;> linarith [sq_nonneg (x 0-pc m 0),sq_nonneg (x 1-pc m 1),sq_nonneg (x 2-pc m 2)]
  have := abs_le_of_sq_le_sq' this (by norm_num)
  --> this : -100 ≤ x k - pc m k ∧ x k - pc m k ≤ 100
  constructor <;> linarith [this.1,this.2,s.1,s.2]
def gs (c : ℕ → ℝ) (x : Space) := ∑ m ∈ range NU, c m * pr m x
@[simp] lemma pr_z (x) : pr 0 x = 1 := by simp [pr_s (i := 0) (by decide)]
lemma NUp : 0 < NU := by decide
lemma cover (h : Cover.Facts) (x) : gs c3 x ≤ ∑ j ∈ range NS, cs j * pr (NU+j) x ∧ ∑ j ∈ range NS, cs j/pa (NU+j) * pr (NU+j) x ≤ eta := by
  have this (w : ℕ) (hw : w < 2) : 0 ≤ ∑ m ∈ range (NU+NS), cw w m * pr m x := (cover0 h w hw fun k => x (Fin.ofNat 3 k)).trans_eq (sr fun m hm => by rw [pr_s hm,nsq,neg_mul]; /-> w : ℕ;  hw : w < 2;  m : ℕ;  hm : m < NU + NS  ⊢ cw w m * Real.exp (-tat m (x.ofLp (Fin.ofNat 3 0)) (x.ofLp (Fin.ofNat 3 1)) (x.ofLp (Fin.ofNat 3 2))) = cw w m * Real.exp (-(pa m * ((x - pC m).ofLp 0 ^ 2 + (x - pC m).ofLp 1 ^ 2 + (x - pC m).ofLp 2 ^ 2))) -/ rfl)
  constructor
  --> ⊢ gs c3 x ≤ ∑ j ∈ range NS, cs j * pr (NU + j) x
  · have := this 0 (by omega)
    --> this : 0 ≤ ∑ m ∈ range (NU + NS), cw 0 m * pr m x
    rw [sum_range_add,sr (g := fun m => -(c3 m*pr m x)) fun m hm => by simp [cw,hm]] at this; /-> this : 0 ≤ ∑ i ∈ range NU, -(c3 i * pr i x) + ∑ x_1 ∈ range NS, cw 0 (NU + x_1) * pr (NU + x_1) x -/ simpa [cw,gs] using this
  --> ⊢ ∑ j ∈ range NS, cs j / pa (NU + j) * pr (NU + j) x ≤ eta
  · have := this 1 (by omega)
    --> this : 0 ≤ ∑ m ∈ range (NU + NS), cw 1 m * pr m x
    rw [sum_range_add,sr (g := fun m => if m = 0 then eta*pr m x else 0) fun m hm => by simp [cw,hm]] at this; /-> this : 0 ≤ (∑ i ∈ range NU, if i = 0 then eta * pr i x else 0) + ∑ x_1 ∈ range NS, cw 1 (NU + x_1) * pr (NU + x_1) x -/ simpa [cw,NUp] using this
end W
end
end

-- Module Radial
def Radial.Facts : Prop :=
  (∀ «i» : ℕ, «i» < Numerics.«NM» → (∀ «a» : ℕ, «a» < (5 : ℕ) → ((Numerics.«cl» «a» (0 : ℕ)) ≤ ((Numerics.«rP» «a» (0 : ℕ) (0 : ℝ) (Numerics.«nZ» «a») (-(1 : ℝ)) (0 : ℝ) (Numerics.«mesh» «i») (Numerics.«mesh» («i» + (1 : ℕ)))) + (∑ «k» ∈ Finset.range (4 : ℕ), (min (0 : ℝ) … (the rest restates the numerics in Lean)
section
noncomputable section
namespace W
open Finset QM Numerics
lemma sum_pred {n} (h : 0 < n) (f : ℕ → ℝ) : ∑ i ∈ range n, f i = ∑ i ∈ range (n-1), f (i+1) + f 0 := by
  rw [← sum_range_succ',Nat.sub_add_cancel h]
lemma radial (h : Radial.Facts) {a} (ha : a < 5) {x} (hx : x ≠ nC a) : gs (cl a) x ≤ nZ a*(1/‖x-nC a‖) ∧ nZ a*(1/‖x-nC a‖) ≤ gs (cu a) x + hep*(1/‖x-nC a‖^2) := by
  obtain ⟨p,q,m,z,-⟩ := h
  --> p : ∀ i < NM, ∀ a < 5, cl a 0 ≤ rP a 0 0 (nZ a) (-1) 0 (mesh i) (mesh (i + 1)) + ∑ k ∈ range 4, min 0 (rP a (k + 1) 0 (nZ a) (-1) 0 (mesh i) (mesh (i + 1)))
  --> q : ∀ i < NM, ∀ a < 5, -cu a 0 ≤ rP a 0 hep (-nZ a) 0 1 (mesh i) (mesh (i + 1)) + ∑ k ∈ range 4, min 0 (rP a (k + 1) hep (-nZ a) 0 1 (mesh i) (mesh (i + 1)))
  --> m : mesh 0 = 0 ∧ mesh NM = 0
  --> z : ∀ a < 5, ∀ m < NU - 1, cl a (m + 1) = 0 ∧ cu a (m + 1) = 0 ∨ atom (m + 1) = a
  have r := norm_sub_pos_iff.2 hx
  --> r : 0 < ‖x - nC a‖
  have M (y z u v : ℝ) (h) := (minorant_poles (r₀ := mesh 0) (n := 4) y z h).add (Minorant.sum (J := NU-1) fun m _ => minorant_gaussian (u*cl a (m+1)+v*cu a (m+1)) (pa_nn (m+1)))
  --> M : ∀ (y z u v : ℝ), 0 < y ∨ y = 0 ∧ 0 ≤ z → Minorant (mesh 0) 4 (fun x => y / x ^ 2 + z / x + ∑ j ∈ range (NU - 1), (u * cl a (j + 1) + v * cu a (j + 1)) * Real.exp (-pa (j + 1) * x ^ 2)) fun r R k => qm_below_poles y z 4 r R k + ∑ j ∈ range (NU - 1), qm_below_gaussian (u * cl a (j + 1) + v * cu a (j + 1)) (pa (j + 1)) 4 r R k
  have e (u v : ℝ) : ∑ m ∈ range (NU-1), (u*cl a (m+1)+v*cu a (m+1))*Real.exp (-pa (m+1)*‖x-nC a‖^2) = u*(gs (cl a) x-cl a 0)+v*(gs (cu a) x-cu a 0) := by
    simp only [gs,sum_pred NUp,pr_z,mul_one,add_sub_cancel_right,mul_sum,← sum_add_distrib]
    --> ⊢ … = ∑ x_1 ∈ range (NU - 1), (u * (cl a (x_1 + 1) * pr (x_1 + 1) x) + v * (cu a (x_1 + 1) * pr (x_1 + 1) x))
    refine sr fun m hm => ?_
    --> m : ℕ;  hm : m < NU - 1  ⊢ … = u * (cl a (m + 1) * pr (m + 1) x) + v * (cu a (m + 1) * pr (m + 1) x)
    rcases z a ha m hm with k|k; /-> k : cl a (m + 1) = 0 ∧ cu a (m + 1) = 0 -/ simp [k.1,k.2]
    --> k : atom (m + 1) = a
    rw [pr_s (by omega),show pC (m+1) = nC a by simp [pC,nC,pc,k,ha]]; /-> ⊢ … = u * (cl a (m + 1) * Real.exp (-pa (m + 1) * ‖x - nC a‖ ^ 2)) + v * (cu a (m + 1) * Real.exp (-pa (m + 1) * ‖x - nC a‖ ^ 2)) -/ ring
  have A := (M 0 (nZ a) (-1) 0 (.inr ⟨rfl,Nat.cast_nonneg _⟩)).le (g := mesh) (fun i hi => p i hi a ha) (by decide) m.1.ge r (m.1.trans_le r.le) (.inl m.2)
  --> A : cl a 0 ≤ 0 / ‖x - nC a‖ ^ 2 + nZ a / ‖x - nC a‖ + ∑ j ∈ range (NU - 1), (-1 * cl a (j + 1) + 0 * cu a (j + 1)) * Real.exp (-pa (j + 1) * ‖x - nC a‖ ^ 2)
  have B := (M hep (-nZ a) 0 1 (.inl (by norm_num [hep]))).le (g := mesh) (fun i hi => q i hi a ha) (by decide) m.1.ge r (m.1.trans_le r.le) (.inl m.2)
  --> B : -cu a 0 ≤ hep / ‖x - nC a‖ ^ 2 + -nZ a / ‖x - nC a‖ + ∑ j ∈ range (NU - 1), (0 * cl a (j + 1) + 1 * cu a (j + 1)) * Real.exp (-pa (j + 1) * ‖x - nC a‖ ^ 2)
  simp only [e,zero_div,neg_div,mul_one_div] at A B ⊢; /-> A : cl a 0 ≤ 0 + nZ a / ‖x - nC a‖ + (-1 * (gs (cl a) x - cl a 0) + 0 * (gs (cu a) x - cu a 0));  B : -cu a 0 ≤ hep / ‖x - nC a‖ ^ 2 + -(nZ a / ‖x - nC a‖) + (0 * (gs (cl a) x - cl a 0) + 1 * (gs (cu a) x - cu a 0))  ⊢ gs (cl a) x ≤ nZ a / ‖x - nC a‖ ∧ nZ a / ‖x - nC a‖ ≤ gs (cu a) x + hep / ‖x - nC a‖ ^ 2 -/ constructor <;> linarith
def wl (r : ℝ) := ∑ l ∈ range NL, lc l*Real.exp (-la l*r^2)
lemma kernel (h : Radial.Facts) {x : Space} (hx : 0 < ‖x‖) : 0 < KS x ∧ 1 ≤ KS x*(1/‖x‖+shf-wl ‖x‖) := by
  obtain ⟨-,-,-,-,-,p,q,z0,-⟩ := h
  --> p : ∀ i < NR - 1, rg i < rg (i + 1) ∧ cell (rg i) (rg (i + 1)) = 1;  q : cell (rg (NR - 1)) 0 = 1
  --> z0 : sa 0 = 0
  have (n) (hn : n ≤ NR-1) : rg n ≤ ‖x‖ ∨ ∃ r R, cell r R = 1 ∧ r ≤ ‖x‖ ∧ (r < R → ‖x‖ ≤ R) := by
    induction n with
    --> hn : 0 ≤ NR - 1  ⊢ rg 0 ≤ ‖x‖ ∨ ∃ r R, cell r R = 1 ∧ r ≤ ‖x‖ ∧ (r < R → ‖x‖ ≤ R)
    | zero => left; /-> ⊢ rg 0 ≤ ‖x‖ -/ simp [rg]
    --> ih : n ≤ NR - 1 → rg n ≤ ‖x‖ ∨ ∃ r R, cell r R = 1 ∧ r ≤ ‖x‖ ∧ (r < R → ‖x‖ ≤ R);  hn : n + 1 ≤ NR - 1
    --> ⊢ rg (n + 1) ≤ ‖x‖ ∨ ∃ r R, cell r R = 1 ∧ r ≤ ‖x‖ ∧ (r < R → ‖x‖ ≤ R)
    | succ n ih => exact (ih (by omega)).elim (fun a => (le_total _ _).imp id fun b => ⟨_,_,(p n hn).2,a,fun _ => b⟩) .inr
  obtain ⟨r,R,c,a,b⟩ : ∃ r R, cell r R = 1 ∧ r ≤ ‖x‖ ∧ (r < R → ‖x‖ ≤ R) := (this _ le_rfl).elim (fun a => ⟨_,_,q,a,fun k => absurd (one_if.1 q).1 k.not_ge⟩) id
  obtain ⟨z,u,v⟩ := one_if.1 c
  --> z : 0 ≤ r;  u : 0 < sLo r R + sc 0;  v : 1 ≤ (sLo r R + sc 0) * wLo r R
  have M := Minorant.sum (r₀ := r) (n := 2) (J := NK-1) fun m _ => minorant_gaussian (a := sa (m+1)) (sc (m+1)) (abs_nonneg _)
  --> M : Minorant r 2 (fun x => ∑ j ∈ range (NK - 1), sc (j + 1) * Real.exp (-sa (j + 1) * x ^ 2)) fun r R k => ∑ j ∈ range (NK - 1), qm_below_gaussian (sc (j + 1)) (sa (j + 1)) 2 r R k
  have A : sLo r R+sc 0 ≤ KS x := by
    rw [KS,sum_pred (by decide),z0]; simp only [neg_zero,zero_mul,Real.exp_zero,mul_one,add_le_add_iff_right]; refine le_trans ?_ (M r R _ z le_rfl hx a b)
    --> ⊢ sLo r R ≤ ∑ k ∈ range (2 + 1), (fun r R k => ∑ j ∈ range (NK - 1), qm_below_gaussian (sc (j + 1)) (sa (j + 1)) 2 r R k) r R k * (if r < R then (‖x‖ ^ 2 - r ^ 2) / (R ^ 2 - r ^ 2) else 0) ^ k
    set t := if r < R then (‖x‖^2-r^2)/(R^2-r^2) else 0
    --> ⊢ sLo r R ≤ ∑ k ∈ range (2 + 1), … * t ^ k
    have : 0 ≤ t ∧ t ≤ 1 := by
      unfold t; split_ifs with k; swap; /-> k : ¬r < R  ⊢ 0 ≤ 0 ∧ 0 ≤ 1 -/ simp
      --> k : r < R  ⊢ 0 ≤ (‖x‖ ^ 2 - r ^ 2) / (R ^ 2 - r ^ 2) ∧ (‖x‖ ^ 2 - r ^ 2) / (R ^ 2 - r ^ 2) ≤ 1
      have := b k
      --> this : ‖x‖ ≤ R
      exact ⟨div_nonneg (by nlinarith) (by nlinarith),div_le_one_of_le₀ (by nlinarith) (by nlinarith)⟩
    rw [sum_range_succ' _ 2,sLo,add_comm]; refine add_le_add (sum_le_sum fun k _ => ?_) (by simp [sP])
    --> k : ℕ;  x✝ : k ∈ range 2  ⊢ min 0 (sP (k + 1) r R) ≤ … r R (k + 1) * t ^ (k + 1)
    exact (le_mul_of_le_one_right (min_le_left _ _) (pow_le_one₀ this.1 this.2)).trans (mul_le_mul_of_nonneg_right (min_le_right _ _) (pow_nonneg this.1 _))
  have B : wLo r R ≤ 1/‖x‖+shf-wl ‖x‖ := by
    refine sub_le_sub (add_le_add ?_ le_rfl) (sum_le_sum fun l _ => ?_)
    --> ⊢ (if r < R then 1 / R else 0) ≤ 1 / ‖x‖
    · split_ifs with k; exact one_div_le_one_div_of_le hx (b k); /-> k : ¬r < R  ⊢ 0 ≤ 1 / ‖x‖ -/ positivity
    --> l : ℕ;  x✝ : l ∈ range NL  ⊢ lc l * Real.exp (-la l * ‖x‖ ^ 2) ≤ lc l * Real.exp (-la l * r ^ 2)
    · simp only [lc,la,neg_mul]; /-> ⊢ |lc0 l| * Real.exp (-(|la0 l| * ‖x‖ ^ 2)) ≤ |lc0 l| * Real.exp (-(|la0 l| * r ^ 2)) -/ gcongr
  exact ⟨u.trans_le A,v.trans (mul_le_mul A B (by by_contra; nlinarith) (u.le.trans A))⟩
lemma Vn_bd (h : Radial.Facts) : ∀ᵐ x : Space, gs cL x ≤ Vn x ∧ gs cU x+9*(Vn x-gs cL x) ≤ gs c3 x+9*hep*∑ a ∈ range 5, 1/‖x-nC a‖^2 := by
  filter_upwards [ae_all_iff.2 fun a => Measure.ae_ne volume (nC a)] with x hx
  --> x : Space;  hx : ∀ (i : ℕ), x ≠ nC i
  have A := sum_le_sum fun a ha => (radial h (mem_range.1 ha) (hx a)).1
  --> A : ∑ i ∈ range 5, gs (cl i) x ≤ ∑ i ∈ range 5, nZ i * (1 / ‖x - nC i‖)
  have B := sum_le_sum fun a ha => (radial h (mem_range.1 ha) (hx a)).2
  --> B : ∑ i ∈ range 5, nZ i * (1 / ‖x - nC i‖) ≤ ∑ i ∈ range 5, (gs (cu i) x + hep * (1 / ‖x - nC i‖ ^ 2))
  have e : gs cL x = ∑ a ∈ range 5, gs (cl a) x := by simp only [gs,cL,sum_mul]; /-> ⊢ ∑ m ∈ range NU, ∑ i ∈ range 5, cl i m * pr m x = ∑ a ∈ range 5, ∑ m ∈ range NU, cl a m * pr m x -/ exact sum_comm
  have f : gs c3 x = gs cU x+9*(∑ a ∈ range 5, gs (cu a) x-gs cL x) := by
    simp only [gs,c3,add_mul,mul_assoc,sub_mul,sum_mul,sum_add_distrib,← mul_sum,sum_sub_distrib]; /-> ⊢ ∑ x_1 ∈ range NU, cU x_1 * pr x_1 x + 9 * (∑ x_1 ∈ range NU, ∑ i ∈ range 5, cu i x_1 * pr x_1 x - ∑ x_1 ∈ range NU, cL x_1 * pr x_1 x) = ∑ x_1 ∈ range NU, cU x_1 * pr x_1 x + 9 * (∑ a ∈ range 5, ∑ m ∈ range NU, cu a m * pr m x - ∑ m ∈ range NU, cL m * pr m x) -/ rw [sum_comm]
  rw [sum_add_distrib,← mul_sum] at B; unfold Vn; /-> B : … ≤ ∑ x_1 ∈ range 5, gs (cu x_1) x + hep * ∑ i ∈ range 5, 1 / ‖x - nC i‖ ^ 2  ⊢ gs cL x ≤ ∑ c ∈ range 5, nZ c * (1 / ‖x - nC c‖) ∧ gs cU x + 9 * (∑ c ∈ range 5, nZ c * (1 / ‖x - nC c‖) - gs cL x) ≤ … -/ constructor <;> linarith
end W
end
end

-- Module OneBody
def OneBody.Facts : Prop :=
  (∀ «c» : ℕ, «c» < (1 : ℕ) → (Numerics.psd Numerics.«NX» fun «i» «j» : ℕ => ((Numerics.«kSt» «c» «j» «i») - (if («j» < «i») then ((2 : ℝ) * (Numerics.«kR» «c» «i» «j»)) else (if («i» = «j») then ((Numerics.«kR» «c» «i» «j») + (0.00000000000000000001 : ℝ)) else (0 : … (the rest restates the numerics in Lean)
section
noncomputable section
namespace W
open Finset QM Numerics
lemma wpr (m) : Weight (pr m) := by
  rcases m.eq_zero_or_pos with rfl|h
  --> ⊢ Weight (pr 0)
  · rw [show pr 0 = fun _ => 1 from funext pr_z]; /-> ⊢ Weight fun x => 1 -/ fun_prop
  --> h : m > 0
  · exact (tpr h).rapid.weight
attribute [fun_prop] wpr
@[fun_prop] lemma wgs (c) : Weight (gs c) := by unfold gs; /-> ⊢ Weight fun x => ∑ m ∈ range NU, c m * pr m x -/ fun_prop
def bF0 (i : ℕ) := pr (NU+i)
lemma NUi (i) : 0 < NU+i := Nat.add_pos_left NUp _
@[fun_prop] lemma tb0 (i) : Trial (bF0 i) := tpr (NUi i)
def FF (i : ℕ) := fun x => ∑ m ∈ range NU, wt i m*(pr (NU+i)*pr m) x
@[fun_prop] lemma rFF (i) : Rapid (FF i) := Rapid.sum _ fun m _ => (rpp (NUi i) m).const_mul _
lemma FF_eq (i x) : FF i x = if NS ≤ i ∧ i < NS+NX then gs cU x*bF0 i x else bF0 i x := by
  unfold FF wt; split_ifs
  --> h✝ : NS ≤ i ∧ i < NS + NX  ⊢ ∑ x_1 ∈ range NU, cU x_1 * (pr (NU + i) * pr x_1) x = gs cU x * bF0 i x
  · rw [gs,sum_mul]; /-> ⊢ ∑ x_1 ∈ range NU, cU x_1 * (pr (NU + i) * pr x_1) x = ∑ i_1 ∈ range NU, cU i_1 * pr i_1 x * bF0 i x -/ exact sr fun _ _ => by simp only [Pi.mul_apply,bF0]; /-> x✝ : x✝¹ < NU  ⊢ cU x✝¹ * (pr (NU + i) x * pr x✝¹ x) = cU x✝¹ * pr x✝¹ x * pr (NU + i) x -/ ring
  --> h✝ : ¬(NS ≤ i ∧ i < NS + NX)
  --> ⊢ ∑ x_1 ∈ range NU, ↑(if x_1 = 0 then 1 else 0) * (pr (NU + i) * pr x_1) x = bF0 i x
  · simp [NUp,bF0]
def ip (f g : Space → ℝ) := ∫ x, f x*g x
def cb (n : ℕ) (c : ℕ → ℝ) (f : ℕ → Space → ℝ) := fun x => ∑ i ∈ range n, c i*f i x
lemma ip_cb {f : ℕ → Space → ℝ} {g} (n c) (hf : ∀ i, Weight (f i)) (hg : Rapid g) : ip (cb n c f) g = ∑ i ∈ range n, c i*ip (f i) g := by
  simp only [ip,cb,sum_mul]; rw [integral_finsetSum _ fun _ _ => by fun_prop]; /-> ⊢ ∑ i ∈ range n, ∫ (a : Space), c i * f i a * g a = ∑ i ∈ range n, c i * ∫ (x : Space), f i x * g x -/ simp only [mul_assoc,integral_const_mul]
lemma ip_comm (f g) : ip f g = ip g f := by simp only [ip,mul_comm]
def px (c : ℕ → ℝ) := cb NX c fun a => bF0 (NS+a)
@[fun_prop] lemma tpx (c) : Trial (px c) := by unfold px cb; /-> ⊢ Trial fun x => ∑ i ∈ range NX, c i * (fun a => bF0 (NS + a)) i x -/ fun_prop
lemma KK_comm (f g) : KK f g = KK g f := by simp only [KK,mul_comm]
lemma tdf {f : Space → ℝ} (h : Trial f) : ∀ᵐ x, DifferentiableAt ℝ f x := h.ae_differentiableAt
lemma KK_cb {f : ℕ → Space → ℝ} {g} (n c) (hf : ∀ i, Trial (f i)) (hg : Trial g) : KK (cb n c f) g = ∑ i ∈ range n, c i*KK (f i) g := by
  simp only [KK,mul_sum]; rw [sum_comm]; refine sc1 fun k _ => ?_
  --> k : Fin 3;  x✝ : k ∈ univ
  --> ⊢ ∫ (x : Space), pd (unit k) (cb n c f) x * pd (unit k) g x = ∑ x ∈ range n, c x * ∫ (x_1 : Space), pd (unit k) (f x) x_1 * pd (unit k) g x_1
  refine Eq.trans (integral_congr_ae ?_) (ip_cb n c (fun i => (Rapid.pd (hf i) (unit k)).weight) (Rapid.pd hg (unit k)))
  --> ⊢ (fun x => …) =ᵐ[volume] fun a => cb n c (fun x => pd (unit k) (f x)) a * pd (unit k) g a
  filter_upwards [ae_all_iff.2 fun i => tdf (hf i)] with x hx
  --> x : Space;  hx : ∀ (i : ℕ), DifferentiableAt ℝ (f i) x
  --> ⊢ pd (unit k) (cb n c f) x * pd (unit k) g x = cb n c (fun x => pd (unit k) (f x)) x * pd (unit k) g x
  congr 1; unfold pd cb
  --> ⊢ (fderiv ℝ (fun x => ∑ i ∈ range n, c i * f i x) x) (unit k) = ∑ i ∈ range n, c i * (fun x x_1 => (fderiv ℝ (f x) x_1) (unit k)) i x
  rw [(HasFDerivAt.fun_sum fun i _ => (hx i).hasFDerivAt.const_mul (c i)).fderiv]; /-> ⊢ (∑ i ∈ range n, c i • fderiv ℝ (f i) x) (unit k) = … -/ simp
lemma KK_add {f g u} (t : ℝ) (a : Trial f) (b : Trial g) (c : Trial u) : KK (fun x => t*f x+g x) u = t*KK f u+KK g u := by
  have := KK_cb (f := fun i => if i=0 then f else g) 2 (fun i => if i=0 then t else 1) (fun i => by split_ifs <;> assumption) c
  --> this : KK (cb 2 (fun i => if i = 0 then t else 1) fun i => if i = 0 then f else g) u = ∑ i ∈ range 2, (if i = 0 then t else 1) * KK (if i = 0 then f else g) u
  unfold cb at this; /-> this : KK (fun x => ∑ i ∈ range 2, (fun i => if i = 0 then t else 1) i * (fun i => if i = 0 then f else g) i x) u = … -/ simpa [sum_range_succ] using this
lemma KK_sq {f g} (t : ℝ) (a : Trial f) (b : Trial g) (o : KK g f = 0) : KK (fun x => t*f x+g x) (fun x => t*f x+g x) = t^2*KK f f+KK g g := by
  rw [KK_add t a b (by fun_prop),KK_comm f,KK_comm g,KK_add t a b a,KK_add t a b b,KK_comm f g,o]; /-> ⊢ t * (t * KK f f + 0) + (t * 0 + KK g g) = t ^ 2 * KK f f + KK g g -/ ring
lemma KK_p (a c) : KK (px c) (bF0 (NS+a)) = ∑ b ∈ range NX, KX a b*c b := by
  rw [px,KK_cb _ _ (fun _ => tb0 _) (tb0 _)]; /-> ⊢ ∑ i ∈ range NX, c i * KK (bF0 (NS + i)) (bF0 (NS + a)) = ∑ b ∈ range NX, KX a b * c b -/ exact sr fun b _ => by rw [KK_comm,mul_comm,bF0,bF0,kin_eq (NUi _)]; /-> b : ℕ;  x✝ : b < NX  ⊢ kin (NU + (NS + a)) (NU + (NS + b)) * c b = KX a b * c b -/ rfl
lemma KK_pp (c) : KK (px c) (px c) = qf NX KX c := by
  rw [qf_eq fun a _ => (KK_p a c).symm]; simp only [KK_comm (px c) (bF0 _)]; /-> ⊢ KK (px c) (px c) = ∑ x ∈ range NX, c x * KK (bF0 (NS + x)) (px c) -/ exact KK_cb _ _ (fun _ => tb0 _) (tpx c)
lemma wz_if (i m) (x : ℝ) : (if wz i m = 0 then 0 else wt i m*x) = wt i m*x := by by_cases h : wt i m = 0 <;> simp [wz,h]
lemma ip_Fp (i c) : ip (FF i) (px c) = ∑ a ∈ range NX, c a*bF i a := by
  rw [ip_comm,px,ip_cb _ _ (fun _ => (tb0 _).rapid.weight) (rFF i)]; refine sr fun a _ => congrArg _ ?_
  --> a : ℕ;  x✝ : a < NX  ⊢ ip (bF0 (NS + a)) (FF i) = bF i a
  rw [ip_comm]; refine (ip_cb NU (wt i) (fun m => (rpp (NUi i) m).weight) (tb0 _).rapid).trans (sr fun m _ => ?_)
  --> m : ℕ;  x✝ : m < NU
  --> ⊢ wt i m * ip (pr (NU + i) * pr m) (bF0 (NS + a)) = if wz i m = 0 then 0 else wt i m * trp m (NU + i) (xi a)
  rw [wz_if,← trp_eq (NUi i)]; congr 1; refine congrArg (integral _) (funext fun x => ?_); simp only [Pi.mul_apply,bF0,xi]; /-> x : Space  ⊢ pr (NU + i) x * pr m x * pr (NU + (NS + a)) x = pr m x * (pr (NU + i) x * pr (NU + (NS + a)) x) -/ ring
lemma J_cb {f g : ℕ → Space → ℝ} (n c d) (a : ∀ i, Rapid (f i)) (b : ∀ i, Rapid (g i)) : J KC (cb n c f) (cb n d g) = ∑ i ∈ range n, c i*∑ j ∈ range n, d j*J KC (f i) (g j) :=
  interaction_sum_sum wKC _ _ _ _ (fun i _ => a i) fun i _ => b i
lemma dFF_eq (h : Ints.Facts) (o : OneBody.Facts) {i j} (hi : i < NF) (hj : j < NF) : dFF i j = J KC (FF i) (FF j) := by
  refine Eq.trans (sr fun m hm => ?_) (J_cb NU (wt i) (wt j) (rpp (NUi i)) (rpp (NUi j))).symm
  --> m : ℕ;  hm : m < NU
  --> ⊢ (if wz i m = 0 then 0 else wt i m * ∑ n ∈ range NU, if wz j n = 0 then 0 else wt j n * ers 0 (pid (NU + i) m) (pid (NU + j) n)) = wt i m * ∑ j_1 ∈ range NU, wt j j_1 * J KC (pr (NU + i) * pr m) (pr (NU + j) * pr j_1)
  conv_rhs => rw [← wz_if]
  --> ⊢ … = if wz i m = 0 then 0 else …
  split_ifs with a; /-> a : wz i m = 0  ⊢ 0 = 0 -/ rfl
  --> a : ¬wz i m = 0  ⊢ (wt i m * …) = …
  refine congrArg _ (sr fun n hn => ?_)
  --> n : ℕ;  hn : n < NU
  --> ⊢ (if wz j n = 0 then 0 else …) = wt j n * J KC (pr (NU + i) * pr m) (pr (NU + j) * pr n)
  conv_rhs => rw [← wz_if]
  --> ⊢ … = if wz j n = 0 then 0 else …
  split_ifs with b; /-> b : wz j n = 0  ⊢ 0 = 0 -/ rfl
  --> b : ¬wz j n = 0
  --> ⊢ wt j n * ers 0 (pid (NU + i) m) (pid (NU + j) n) = wt j n * J KC (pr (NU + i) * pr m) (pr (NU + j) * pr n)
  rw [ers_eq h _ (pid_lt _ _) (pid_lt _ _),den_pid ((o.2.2.2.1 i hi m hm).resolve_left a),den_pid ((o.2.2.2.1 j hj n hn).resolve_left b)]; /-> ⊢ wt j n * J (KM 0) (pr (NU + i) * pr m) (pr (NU + j) * pr n) = … -/ rfl
lemma chk_of {n} {S Z : ℕ → ℕ → ℝ} (h :
    let T := fun b a => if a < n ∧ b < n then S a b else 0
    let R := fun a b => ∑ k ∈ range n, T a k*if k < n ∧ b < n then ∑ l ∈ range n, (if k < n ∧ l < n then (Z k l+Z l k)/2 else 0)*T b l else 0
    psd n fun i j => T j i - if j < i then 2*R i j else if i = j then R i j+1e-20 else 0) : Chk n S Z := fun x => by
  have := h x; simp +contextual only [← mem_range (n := n),and_self,if_true] at this
  refine this.trans_eq (sr fun i _ => sr fun j _ => ?_)
  --> i : ℕ;  x✝¹ : i < n;  j : ℕ;  x✝ : j < n
  --> ⊢ x i * (S i j - if j < i then 2 * ∑ x ∈ range n, S x i * ∑ x_1 ∈ range n, (Z x x_1 + Z x_1 x) / 2 * S x_1 j else if i = j then ∑ x ∈ range n, S x j * ∑ x_1 ∈ range n, (Z x x_1 + Z x_1 x) / 2 * S x_1 j + 1e-20 else 0) * x j = …
  by_cases e : i = j <;> simp only [e,if_true,if_false]
def DP (i j : ℕ) := (if j ≤ i then DF i j else DF j i)/(4*Real.pi)-∑ a ∈ range NX, bF i a*KB j a
lemma resid (h : Ints.Facts) (o : OneBody.Facts) {q} (tq : Trial q) (oq : ∀ c, KK (px c) q = 0) (ξ : ℕ → ℝ) :
    2*∑ i ∈ range NF, ξ i*ip (FF i) q ≤ tht*KK q q+qf NF DP ξ/tht := by
  have ck : Chk NX KX Ki := chk_of (o.1 0 one_pos)
  obtain ⟨y,hy⟩ := ck.le fun a => ∑ i ∈ range NF, bF i a*ξ i
  --> y : ℕ → ℝ
  --> hy : (qf NX Ki fun a => ∑ i ∈ range NF, bF i a * ξ i) ≤ 2 * ∑ i ∈ range NX, y i * ∑ i_1 ∈ range NF, bF i_1 i * ξ i_1 - qf NX KX y
  have f : 2*ip _ _ ≤ _ := fund (g := cb NF ξ FF) (f := fun x => tht*q x+px y x) (by unfold cb; fun_prop) (by fun_prop)
  --> f : (2 * ip (cb NF ξ FF) fun x => tht * q x + px y x) ≤ (KK (fun x => tht * q x + px y x) fun x => tht * q x + px y x) + J KC (cb NF ξ FF) (cb NF ξ FF) / (4 * Real.pi)
  have a (i) : ip (FF i) (fun x => tht*q x+px y x) = tht*ip (FF i) q+ip (FF i) (px y) := by
    simp only [ip,mul_add,mul_left_comm _ tht]; /-> ⊢ ∫ (x : Space), tht * (FF i x * q x) + FF i x * px y x = (tht * ∫ (x : Space), FF i x * q x) + ∫ (x : Space), FF i x * px y x -/ rw [integral_add (by fun_prop) (by fun_prop),integral_const_mul]
  have b : J KC (cb NF ξ FF) (cb NF ξ FF) = qf NF (fun i j => if j ≤ i then DF i j else DF j i) ξ := by
    rw [J_cb _ _ _ rFF rFF]; refine (qf_eq fun i hi => sr fun j hj => ?_).symm
    --> i : ℕ;  hi : i < NF;  j : ℕ;  hj : j < NF
    --> ⊢ (if j ≤ i then DF i j else DF j i) * ξ j = ξ j * J KC (FF i) (FF j)
    rw [mul_comm]; congr 1; unfold DF; split_ifs; /-> h✝ : j ≤ i  ⊢ dFF i j = J KC (FF i) (FF j) -/ exact dFF_eq h o hi hj
    --> h✝¹ : ¬j ≤ i;  h✝ : i ≤ j  ⊢ dFF j i = J KC (FF i) (FF j)
    rw [dFF_eq h o hj hi]; exact J_comm wKC (rKM 0) (rFF _) (rFF _); /-> h✝¹ : ¬j ≤ i;  h✝ : ¬i ≤ j  ⊢ 0 = J KC (FF i) (FF j) -/ omega
  have c : ∑ i ∈ range NF, ξ i*ip (FF i) (px y) = ∑ a ∈ range NX, y a*∑ i ∈ range NF, bF i a*ξ i := by
    simp only [ip_Fp,mul_sum]; rw [sum_comm]; /-> ⊢ ∑ y_1 ∈ range NX, ∑ x ∈ range NF, ξ x * (y y_1 * bF x y_1) = ∑ x ∈ range NX, ∑ i ∈ range NF, y x * (bF i x * ξ i) -/ exact sr fun _ _ => sr fun _ _ => by ring
  rw [KK_sq _ tq (tpx _) (oq _),KK_pp,b,ip_cb _ _ (fun i => (rFF i).weight) (by fun_prop)] at f
  --> f : (2 * ∑ i ∈ range NF, ξ i * ip (FF i) fun x => tht * q x + px y x) ≤ tht ^ 2 * KK q q + qf NX KX y + qf NF (fun i j => if j ≤ i then DF i j else DF j i) ξ / (4 * Real.pi)
  simp only [a,mul_add,sum_add_distrib,c,mul_left_comm _ tht,← mul_sum] at f
  --> f : tht * (2 * ∑ i ∈ range NF, ξ i * ip (FF i) q) + 2 * ∑ a ∈ range NX, y a * ∑ i ∈ range NF, bF i a * ξ i ≤ …
  rw [← sub_le_iff_le_add',le_div_iff₀ o.2.1.1]; unfold DP KB; rw [qf_sub,qf_div,qf_comp]; /-> ⊢ (… - tht * KK q q) * tht ≤ qf NF (fun i j => if j ≤ i then DF i j else DF j i) ξ / (4 * Real.pi) - qf NX Ki fun a => ∑ i ∈ range NF, bF i a * ξ i -/ linarith
lemma site {q} (tq : Trial q) {j} (hj : j < NS) (c : 0 < cs j) : cs j*ip (bF0 j) (fun x => q x^2) ≤ dS j*ip (bF0 j) q^2+cs j/pa (NU+j)*ip (bF0 j) (gradSq q)/2 := by
  have p := pa_pos (NUi j)
  --> p : 0 < pa (NU + j)
  have := gaussian_poincare p (pC (NU+j)) 1 tq
  --> this : (2 * pa (NU + j) * ↑1 * ∫ (x : Space), Real.exp (-pa (NU + j) * ‖x - pC (NU + j)‖ ^ 2) * q x ^ 2) - ∑ m ∈ shellsBelow 1, 2 * pa (NU + j) * (↑1 - ↑(m 0) - ↑(m 1) - ↑(m 2)) * (∫ (x : Space), oscillatorState (fun x => pa (NU + j)) (pC (NU + j)) m x * Real.exp (-(pa (NU + j) / 2) * ‖x - pC (NU + j)‖ ^ 2) * q x) ^ 2 ≤ ∫ (x : Space), Real.exp (-pa (NU + j) * ‖x - pC (NU + j)‖ ^ 2) * gradSq q x
  simp only [ip,bF0,dS,pr_s (Nat.add_lt_add_left hj NU)]
  --> ⊢ cs j * ∫ (x : Space), Real.exp (-pa (NU + j) * ‖x - pC (NU + j)‖ ^ 2) * q x ^ 2 ≤ cs j * √(pa (NU + j) / Real.pi) ^ 3 * (∫ (x : Space), Real.exp (-pa (NU + j) * ‖x - pC (NU + j)‖ ^ 2) * q x) ^ 2 + (cs j / pa (NU + j) * ∫ (x : Space), Real.exp (-pa (NU + j) * ‖x - pC (NU + j)‖ ^ 2) * gradSq q x) / 2
  generalize pa (NU+j) = a at *; generalize pC (NU+j) = C at *
  --> a : ℝ;  p : 0 < a;  C : Space
  --> this : (2 * a * ↑1 * ∫ (x : Space), Real.exp (-a * ‖x - C‖ ^ 2) * q x ^ 2) - ∑ m ∈ shellsBelow 1, 2 * a * (↑1 - ↑(m 0) - ↑(m 1) - ↑(m 2)) * (∫ (x : Space), oscillatorState (fun x => a) C m x * Real.exp (-(a / 2) * ‖x - C‖ ^ 2) * q x) ^ 2 ≤ ∫ (x : Space), Real.exp (-a * ‖x - C‖ ^ 2) * gradSq q x
  --> ⊢ cs j * ∫ (x : Space), Real.exp (-a * ‖x - C‖ ^ 2) * q x ^ 2 ≤ cs j * √(a / Real.pi) ^ 3 * (∫ (x : Space), Real.exp (-a * ‖x - C‖ ^ 2) * q x) ^ 2 + (cs j / a * ∫ (x : Space), Real.exp (-a * ‖x - C‖ ^ 2) * gradSq q x) / 2
  have e (x) : oscillatorState (fun _ => a) C ![0,0,0] x*Real.exp (-(a/2)*‖x-C‖^2)*q x = √(√(a/Real.pi))^3*(Real.exp (-a*‖x-C‖^2)*q x) := by
    rw [show -a*‖x-C‖^2 = -(a/2)*‖x-C‖^2+ -(a/2)*‖x-C‖^2 by ring]
    --> ⊢ … = √√(a / Real.pi) ^ 3 * (Real.exp (-(a / 2) * ‖x - C‖ ^ 2 + -(a / 2) * ‖x - C‖ ^ 2) * q x)
    simp only [oscillatorState,oscillatorMode,Fin.prod_univ_three,nsq,mul_add,Real.exp_add]; simp; ring
  --> e : ∀ (x : Space), oscillatorState (fun x => a) C ![0, 0, 0] x * Real.exp (-(a / 2) * ‖x - C‖ ^ 2) * q x = √√(a / Real.pi) ^ 3 * (Real.exp (-a * ‖x - C‖ ^ 2) * q x)
  simp only [sum_shellsBelow,sum_range_one,Nat.sub_zero,e,integral_const_mul,mul_pow] at this
  --> this : … - 2 * a * (↑1 - ↑(![0, 0, 0] 0) - ↑(![0, 0, 0] 1) - ↑(![0, 0, 0] 2)) * ((√√(a / Real.pi) ^ 3) ^ 2 * (∫ (a_1 : Space), Real.exp (-a * ‖a_1 - C‖ ^ 2) * q a_1) ^ 2) ≤ …
  rw [pow_right_comm,Real.sq_sqrt (Real.sqrt_nonneg _)] at this
  --> this : … - … * (√(a / Real.pi) ^ 3 * …) ≤ …
  simp only [Matrix.cons_val,Nat.cast_zero,Nat.cast_one] at this
  --> this : (2 * a * 1 * …) - 2 * a * (1 - 0 - 0 - 0) * … ≤ …
  have := mul_le_mul_of_nonneg_left this (div_pos c p).le
  --> this : cs j / a * (… - …) ≤ cs j / a * …
  obtain ⟨d,hd⟩ : ∃ d, cs j = d*a := ⟨cs j/a,by field_simp⟩
  rw [hd,mul_div_cancel_right₀ _ p.ne'] at this ⊢; /-> this : d * ((2 * a * 1 * ∫ (x : Space), Real.exp (-a * ‖x - C‖ ^ 2) * q x ^ 2) - 2 * a * (1 - 0 - 0 - 0) * (√(a / Real.pi) ^ 3 * (∫ (a_1 : Space), Real.exp (-a * ‖a_1 - C‖ ^ 2) * q a_1) ^ 2)) ≤ d * ∫ (x : Space), Real.exp (-a * ‖x - C‖ ^ 2) * gradSq q x  ⊢ d * a * … ≤ d * a * √(a / Real.pi) ^ 3 * … + (d * …) / 2 -/ linarith
def U3 (x : Space) := gs cU x+9*(Vn x-gs cL x)
lemma qpart (c : Cover.Facts) (r : Radial.Facts) (o : OneBody.Facts) {q} (tq : Trial q) : ∫ x, U3 x*q x^2 ≤ (1/2-tht)*KK q q+∑ j ∈ range NS, dS j*ip (bF0 j) q^2 := by
  have w (i) := (tb0 i).rapid.weight
  --> w : ∀ (i : ℕ), Weight (bF0 i)
  have A : ∫ x, U3 x*q x^2 ≤ ip (cb NS cs bF0) (fun x => q x^2)+ip (cb 5 (fun _ => 9*hep) fun a x => 1/‖x-nC a‖^2) (fun x => q x^2) := by
    unfold ip cb U3; rw [← integral_add (by fun_prop) (by fun_prop)]; refine integral_mono_ae (by fun_prop) (by fun_prop) ?_
    --> ⊢ (fun x => (gs cU x + 9 * (Vn x - gs cL x)) * q x ^ 2) ≤ᵐ[volume] fun a => (∑ i ∈ range NS, cs i * bF0 i a) * (fun x => q x ^ 2) a + (∑ i ∈ range 5, (fun x => 9 * hep) i * (fun a x => 1 / ‖x - nC a‖ ^ 2) i a) * (fun x => q x ^ 2) a
    filter_upwards [Vn_bd r] with x hx
    --> x : Space
    --> hx : gs cL x ≤ Vn x ∧ gs cU x + 9 * (Vn x - gs cL x) ≤ gs c3 x + 9 * hep * ∑ a ∈ range 5, 1 / ‖x - nC a‖ ^ 2
    --> ⊢ … ≤ (∑ i ∈ range NS, cs i * bF0 i x) * q x ^ 2 + (∑ i ∈ range 5, 9 * hep * (1 / ‖x - nC i‖ ^ 2)) * q x ^ 2
    rw [← add_mul,← mul_sum]; /-> ⊢ … ≤ (∑ i ∈ range NS, cs i * bF0 i x + 9 * hep * ∑ i ∈ range 5, 1 / ‖x - nC i‖ ^ 2) * q x ^ 2 -/ exact mul_le_mul_of_nonneg_right (hx.2.trans (add_le_add (cover c x).1 le_rfl)) (sq_nonneg _)
  --> A : ∫ (x : Space), U3 x * q x ^ 2 ≤ (ip (cb NS cs bF0) fun x => q x ^ 2) + ip (cb 5 (fun x => 9 * hep) fun a x => 1 / ‖x - nC a‖ ^ 2) fun x => q x ^ 2
  have B : ip (cb NS (fun j => cs j/pa (NU+j)) bF0) (gradSq q) ≤ eta*KK q q := by
    rw [← KK_self tq,← integral_const_mul]; unfold ip cb
    --> ⊢ ∫ (x : Space), (∑ i ∈ range NS, (fun j => cs j / pa (NU + j)) i * bF0 i x) * gradSq q x ≤ ∫ (a : Space), eta * gradSq q a
    exact integral_mono (by fun_prop) (by fun_prop) fun x => mul_le_mul_of_nonneg_right (cover c x).2 (by unfold gradSq; /-> x : Space  ⊢ 0 ≤ ∑ k, pd (unit k) q x ^ 2 -/ positivity)
  rw [ip_cb _ _ w (by fun_prop)] at A B; rw [ip_cb _ _ (fun a => (Hardy.weight _).2) (by fun_prop),← mul_sum] at A
  --> A : ∫ (x : Space), U3 x * q x ^ 2 ≤ (∑ i ∈ range NS, cs i * ip (bF0 i) fun x => q x ^ 2) + 9 * hep * ∑ i ∈ range 5, ip (fun x => 1 / ‖x - nC i‖ ^ 2) fun x => q x ^ 2
  --> B : ∑ i ∈ range NS, cs i / pa (NU + i) * ip (bF0 i) (gradSq q) ≤ eta * KK q q
  have C := sum_le_sum fun j hj => site tq (mem_range.1 hj) (o.2.2.1 j (mem_range.1 hj))
  --> C : (∑ i ∈ range NS, cs i * ip (bF0 i) fun x => q x ^ 2) ≤ ∑ i ∈ range NS, (dS i * ip (bF0 i) q ^ 2 + cs i / pa (NU + i) * ip (bF0 i) (gradSq q) / 2)
  have D := sum_le_sum (s := range 5) fun a _ => hardyT tq (nC a)
  --> D : ∑ i ∈ range 5, ∫ (x : Space), 1 / ‖x - nC i‖ ^ 2 * q x ^ 2 ≤ ∑ i ∈ range 5, 4 * ∫ (x : Space), gradSq q x
  rw [sum_add_distrib,← sum_div] at C; rw [sum_const,card_range,KK_self tq,nsmul_eq_mul] at D
  --> C : … ≤ ∑ x ∈ range NS, dS x * ip (bF0 x) q ^ 2 + (∑ i ∈ range NS, …) / 2
  --> D : ∑ i ∈ range 5, ∫ (x : Space), 1 / ‖x - nC i‖ ^ 2 * q x ^ 2 ≤ ↑5 * (4 * KK q q)
  simp only [tht,hep,ip] at *; push_cast at D; linarith
lemma pot_pp {V} (w : Weight V) (c) : ∫ x, V x*px c x^2 = qf NX (fun a b => ∫ x, V x*(bF0 (NS+a) x*bF0 (NS+b) x)) c := by
  have := integral_sum_mul_sum (μ := volume) (u := fun a x => V x*bF0 (NS+a) x) (w := fun a => bF0 (NS+a)) (range NX) (range NX) c c fun _ _ _ _ => by fun_prop
  --> this : ∫ (x : Space), (∑ i ∈ range NX, c i * (V x * bF0 (NS + i) x)) * ∑ j ∈ range NX, c j * bF0 (NS + j) x = ∑ i ∈ range NX, ∑ j ∈ range NX, (c i * ∫ (x : Space), V x * bF0 (NS + i) x * bF0 (NS + j) x) * c j
  simpa only [qf,px,cb,sq,mul_left_comm (c _) (V _),← mul_sum,mul_assoc (V _)] using this
lemma ppart (c) : qf NX AX c = KK (px c) (px c)/2-∫ x, (9/8*Vn x+gs c1 x)*px c x^2 := by
  rw [pot_pp (by fun_prop),KK_pp,← qf_div,← qf_sub]; refine qf_congr _ fun a _ b _ => ?_
  --> a : ℕ;  x✝¹ : a < NX;  b : ℕ;  x✝ : b < NX
  --> ⊢ AX a b = KX a b / 2 - ∫ (x : Space), (9 / 8 * Vn x + gs c1 x) * (bF0 (NS + a) x * bF0 (NS + b) x)
  simp only [add_mul,mul_assoc]; rw [integral_add (by fun_prop) (by fun_prop),integral_const_mul,AX,sub_sub]
  --> ⊢ KX a b / 2 - (9 / 8 * nuc (xi a) (xi b) + ∑ m ∈ range NU, if c1 m = 0 then 0 else c1 m * trp m (xi a) (xi b)) = KX a b / 2 - ((9 / 8 * ∫ (a_1 : Space), Vn a_1 * (bF0 (NS + a) a_1 * bF0 (NS + b) a_1)) + ∫ (a_1 : Space), gs c1 a_1 * (bF0 (NS + a) a_1 * bF0 (NS + b) a_1))
  refine congrArg _ (congrArg₂ _ (congrArg _ (nuc_eq (NUi _) (NUi _)).symm) (Eq.trans (sr fun m _ => ?_) (ip_cb NU c1 wpr (rmul (tb0 (NS+a)) (tb0 (NS+b)))).symm))
  --> m : ℕ;  x✝ : m < NU
  --> ⊢ (if c1 m = 0 then 0 else c1 m * trp m (xi a) (xi b)) = c1 m * ip (pr m) (bF0 (NS + a) * bF0 (NS + b))
  split_ifs with h; simp [h]; /-> h : ¬c1 m = 0  ⊢ c1 m * trp m (xi a) (xi b) = c1 m * ip (pr m) (bF0 (NS + a) * bF0 (NS + b)) -/ exact congrArg _ (trp_eq (NUi _) _ _).symm
lemma sum_NF (f : ℕ → ℝ) : ∑ i ∈ range NF, f i = ∑ i ∈ range NS, f i+∑ i ∈ range NX, f (NS+i)+∑ i ∈ range nL, f (NS+NX+i) := by rw [NF,sum_range_add,sum_range_add]
lemma sum_X (f : ℕ → ℝ) : ∑ i ∈ range NF, (if NS ≤ i ∧ i < NS+NX then f i else 0) = ∑ i ∈ range NX, f (NS+i) := by
  rw [← sum_filter,show filter _ _ = Ico NS (NS+NX) by ext; simp [NF]; omega,sum_Ico_eq_sum_range,Nat.add_sub_cancel_left]
lemma sum_T (f : ℕ → ℝ) : ∑ i ∈ range NF, (if NS+NX ≤ i then f i else 0) = ∑ i ∈ range nL, f (NS+NX+i) := by
  rw [← sum_filter,show filter _ _ = Ico (NS+NX) (NS+NX+nL) by ext; simp [NF]; omega,sum_Ico_eq_sum_range,Nat.add_sub_cancel_left]
lemma qf_if (n x) (p q : ℕ → Prop) [DecidablePred p] [DecidablePred q] (A : ℕ → ℕ → ℝ) : qf n (fun i j => if p i ∧ q j then A i j else 0) x = ∑ i ∈ range n, if p i then ∑ j ∈ range n, (if q j then x i*A i j*x j else 0) else 0 :=
  sr fun i _ => by by_cases h : p i <;> simp [h]
lemma one_body (h : Ints.Facts) (cf : Cover.Facts) (r : Radial.Facts) (o : OneBody.Facts) {u} (tu : Trial u) :
    qf ML he (fun p => ip (fL p) u) ≤ KK u u/2+∫ x, (gs cv x-Vn x)*u x^2 := by
  obtain ⟨-,⟨-,eo⟩,pos,-,s1,s2,ps,-⟩ := id o
  --> eo : oL = NU + (NS + NX);  pos : ∀ j < NS, 0 < cs j
  --> s1 : psd NX fun a b => KX a b - if a = b then 1e-20 else 0
  --> s2 : psd nL fun a b => LL a (NS + NX + b) - if a = b then 1e-20 else 0
  --> ps : psd NF fun i j => (NN i j + 2 * if NS + NX ≤ i then LL (i - (NS + NX)) j else 0) - ∑ p ∈ range ML, LC i p * LH j p
  obtain ⟨c,hc⟩ := solve s1 fun a => KK u (bF0 (NS+a))
  --> c : ℕ → ℝ;  hc : ∀ i < NX, ∑ j ∈ range NX, KX i j * c j = KK u (bF0 (NS + i))
  obtain ⟨q,tq,eu,oq⟩ : ∃ q, Trial q ∧ (u = fun x => 1*q x+px c x) ∧ ∀ d, KK (px d) q = 0 := by
    refine ⟨fun x => -1*px c x+u x,by fun_prop,by simp,fun d => (KK_cb _ _ (fun _ => tb0 _) (by fun_prop)).trans (sum_eq_zero fun a ha => ?_)⟩
    --> d : ℕ → ℝ;  a : ℕ;  ha : a ∈ range NX  ⊢ (d a * KK (bF0 (NS + a)) fun x => -1 * px c x + u x) = 0
    rw [KK_comm,KK_add _ (tpx _) tu (tb0 _),KK_p,hc a (mem_range.1 ha)]; /-> ⊢ d a * (-1 * KK u (bF0 (NS + a)) + KK u (bF0 (NS + a))) = 0 -/ ring
  let s := fun j => dS j*ip (bF0 j) q
  obtain ⟨t,ht⟩ := solve s2 fun a => ip (bL a) u-(∑ j ∈ range NS, LL a j*s j+∑ j ∈ range NX, LL a (NS+j)*c j)
  --> t : ℕ → ℝ
  --> ht : ∀ i < nL, ∑ j ∈ range nL, LL i (NS + NX + j) * t j = ip (bL i) u - (∑ j ∈ range NS, LL i j * s j + ∑ j ∈ range NX, LL i (NS + j) * c j)
  obtain ⟨ξ,x1,x2,x3⟩ : ∃ ξ : ℕ → ℝ, (∀ i ∈ range NS, ξ i = s i) ∧ (∀ i ∈ range NX, ξ (NS+i) = c i) ∧ ∀ i, ξ (NS+NX+i) = t i :=
    ⟨fun i => if i < NS then s i else if i < NS+NX then c (i-NS) else t (i-(NS+NX)),by simp +contextual,by simp +contextual,fun i => by simp; /-> i : ℕ  ⊢ NS + NX + i < NS → s (NS + NX + i) = t i -/ omega⟩
  have L (a) (ha : a ∈ range nL) : ∑ j ∈ range NF, LL a j*ξ j = ip (bL a) u := by
    rw [sum_NF]; simp +contextual only [x1,x2,x3,ht a (mem_range.1 ha)]; /-> ⊢ ∑ x ∈ range NS, LL a x * s x + ∑ x ∈ range NX, LL a (NS + x) * c x + (ip (bL a) u - (∑ x ∈ range NS, LL a x * s x + ∑ x ∈ range NX, LL a (NS + x) * c x)) = ip (bL a) u -/ ring
  have F1 (i) (hi : i ∈ range NS) : FF i = bF0 i := funext fun x => by rw [FF_eq,if_neg (by simp at hi; /-> i : ℕ;  x : Space;  hi : i < NS  ⊢ ¬(NS ≤ i ∧ i < NS + NX) -/ omega)]
  have F3 (i) : FF (NS+NX+i) = bL i := funext fun x => by rw [FF_eq,if_neg (by omega),bF0,bL,eo,← add_assoc]
  have P : 0 ≤ qf _ _ ξ := ps ξ
  --> P : 0 ≤ qf NF (fun i j => (NN i j + 2 * if NS + NX ≤ i then LL (i - (NS + NX)) j else 0) - ∑ p ∈ range ML, LC i p * LH j p) ξ
  unfold LH at P; rw [qf_sub,qf_add,qf_mul,qf_comp] at P
  --> P : 0 ≤ qf NF NN ξ + 2 * qf NF (fun i j => …) ξ - qf ML he fun a => ∑ i ∈ range NF, LC i a * ξ i
  have e1 (p) : ∑ j ∈ range NF, LC j p*ξ j = ip (fL p) u := by
    refine Eq.trans ?_ (ip_cb nL (CmL p) (fun a => (tbL a).rapid.weight) tu.rapid).symm
    --> ⊢ ∑ j ∈ range NF, LC j p * ξ j = ∑ i ∈ range nL, CmL p i * ip (bL i) u
    simp only [LC,sum_mul]; rw [sum_comm]; /-> ⊢ ∑ y ∈ range nL, ∑ x ∈ range NF, CmL p y * LL y x * ξ x = ∑ i ∈ range nL, CmL p i * ip (bL i) u -/ exact sc1 fun a ha => by simp only [← L a ha,mul_sum,mul_assoc]
  have e2 : qf NF (fun i j => if NS+NX ≤ i then LL (i-(NS+NX)) j else 0) ξ = ∑ a ∈ range nL, t a*ip (bL a) q+qf NF tX ξ := by
    unfold tX; rw [qf_if]; simp only [sum_X,sum_T]
    --> ⊢ … = ∑ a ∈ range nL, t a * ip (bL a) q + ∑ i ∈ range nL, ∑ i_1 ∈ range NX, ξ (NS + NX + i) * bF (NS + NX + i) (NS + i_1 - NS) * ξ (NS + i_1)
    simp only [qf,mul_ite,ite_mul,mul_zero,zero_mul,sum_ite_irrel,sum_const_zero,sum_T,Nat.add_sub_cancel_left,x3,mul_assoc,← mul_sum,← sum_add_distrib,← mul_add]
    --> ⊢ ∑ x ∈ range nL, t x * ∑ x_1 ∈ range NF, LL x x_1 * ξ x_1 = ∑ x ∈ range nL, t x * (ip (bL x) q + ∑ i ∈ range NX, bF (NS + NX + x) i * ξ (NS + i))
    refine sc1 fun a ha => congrArg _ ?_
    --> a : ℕ;  ha : a ∈ range nL
    --> ⊢ ∑ x ∈ range NF, LL a x * ξ x = ip (bL a) q + ∑ i ∈ range NX, bF (NS + NX + a) i * ξ (NS + i)
    rw [L a ha,sc1 (g := fun b => c b*bF (NS+NX+a) b) fun b hb => by rw [x2 b hb,mul_comm],← ip_Fp,F3,eu]
    --> ⊢ (ip (bL a) fun x => 1 * q x + px c x) = ip (bL a) q + ip (bL a) (px c)
    simp only [ip,one_mul,mul_add]; /-> ⊢ ∫ (x : Space), bL a x * q x + bL a x * px c x = (∫ (x : Space), bL a x * q x) + ∫ (x : Space), bL a x * px c x -/ exact integral_add (by fun_prop) (by fun_prop)
  have e3 : qf NF NN ξ = qf NX AX c+∑ j ∈ range NS, dS j*ip (bF0 j) q^2-qf NF tX ξ-qf NF tX ξ-qf NF DP ξ/tht := by
    unfold NN; rw [qf_sub,qf_sub,qf_sub,qf_add,qf_div,qf_tr NF tX]
    --> ⊢ qf NF (fun i j => if (NS ≤ i ∧ i < NS + NX) ∧ NS ≤ j ∧ j < NS + NX then AX (i - NS) (j - NS) else 0) ξ + qf NF (fun i j => if i = j ∧ i < NS then 1 / dS i else 0) ξ - qf NF tX ξ - qf NF tX ξ - qf NF (fun i j => (if j ≤ i then DF i j else DF j i) / (4 * Real.pi) - ∑ a ∈ range NX, bF i a * KB j a) ξ / tht = …
    refine congrArg (· - _ - _ - _) (congrArg₂ (·+·) ?_ ?_)
    --> ⊢ … = qf NX AX c
    · rw [qf_if]; /-> ⊢ (∑ i ∈ range NF, if NS ≤ i ∧ i < NS + NX then ∑ j ∈ range NF, if NS ≤ j ∧ j < NS + NX then ξ i * AX (i - NS) (j - NS) * ξ j else 0 else 0) = qf NX AX c -/ simp +contextual only [sum_X,Nat.add_sub_cancel_left,x2,qf]
    --> ⊢ qf NF (fun i j => if i = j ∧ i < NS then 1 / dS i else 0) ξ = ∑ j ∈ range NS, dS j * ip (bF0 j) q ^ 2
    · simp only [ite_and]; rw [qf_diag,NF,add_assoc,sum_range_add,sum_eq_zero (s := range (NX+nL)) (by simp),add_zero]
      --> ⊢ ∑ x ∈ range NS, (if x < NS then 1 / dS x else 0) * ξ x ^ 2 = ∑ j ∈ range NS, dS j * ip (bF0 j) q ^ 2
      refine sr fun i hi => ?_
      --> i : ℕ;  hi : i < NS  ⊢ (if i < NS then 1 / dS i else 0) * ξ i ^ 2 = dS i * ip (bF0 i) q ^ 2
      rw [if_pos hi,x1 i (mem_range.2 hi)]; simp only [s]; by_cases z : dS i = 0; simp [z]; /-> z : ¬dS i = 0  ⊢ 1 / dS i * (dS i * ip (bF0 i) q) ^ 2 = dS i * ip (bF0 i) q ^ 2 -/ field_simp
  have R := resid h o tq oq ξ
  --> R : 2 * ∑ i ∈ range NF, ξ i * ip (FF i) q ≤ tht * KK q q + qf NF DP ξ / tht
  have e4 : ∑ i ∈ range NX, ξ (NS+i)*ip (FF (NS+i)) q = ∫ x, gs cU x*(px c x*q x) := by
    rw [← ip_cb _ _ (fun _ => (rFF _).weight) tq.rapid]; refine congrArg (integral _) (funext fun x => ?_)
    --> x : Space  ⊢ cb NX (fun i => ξ (NS + i)) (fun x => FF (NS + x)) x * q x = gs cU x * (px c x * q x)
    simp only [px,cb,sum_mul,mul_sum]; /-> ⊢ ∑ i ∈ range NX, ξ (NS + i) * FF (NS + i) x * q x = ∑ i ∈ range NX, gs cU x * (c i * bF0 (NS + i) x * q x) -/ exact sr fun i hi => by rw [x2 i (mem_range.2 hi),FF_eq,if_pos (by omega)]; /-> i : ℕ;  hi : i < NX  ⊢ c i * (gs cU x * bF0 (NS + i) x) * q x = gs cU x * (c i * bF0 (NS + i) x * q x) -/ ring
  rw [sum_NF,e4,sc1 (g := fun j => dS j*ip (bF0 j) q^2) fun j hj => by rw [x1 j hj,F1 j hj]; simp only [s]; ring] at R
  --> R : 2 * ((∑ i ∈ range NS, dS i * ip (bF0 i) q ^ 2 + ∫ (x : Space), gs cU x * (px c x * q x)) + ∑ i ∈ range nL, ξ (NS + NX + i) * ip (FF (NS + NX + i)) q) ≤ tht * KK q q + qf NF DP ξ / tht
  simp only [x3,F3] at R; simp only [e1] at P
  --> R : 2 * (… + ∑ x ∈ range nL, t x * ip (bL x) q) ≤ tht * KK q q + qf NF DP ξ / tht
  --> P : 0 ≤ … - qf ML he fun a => ip (fL a) u
  have K : KK u u = 1^2*KK q q+KK (px c) (px c) := by rw [eu,KK_sq _ tq (tpx _) (oq _)]
  have V : 0 ≤ ∫ x, (gs cv x-Vn x)*u x^2+(9/8*Vn x+gs c1 x)*px c x^2+2*(gs cU x*(px c x*q x))+U3 x*q x^2 := by
    refine integral_nonneg_of_ae ?_; filter_upwards [Vn_bd r] with x hx
    --> x : Space
    --> hx : gs cL x ≤ Vn x ∧ gs cU x + 9 * (Vn x - gs cL x) ≤ gs c3 x + 9 * hep * ∑ a ∈ range 5, 1 / ‖x - nC a‖ ^ 2
    --> ⊢ 0 x ≤ (gs cv x - Vn x) * u x ^ 2 + (9 / 8 * Vn x + gs c1 x) * px c x ^ 2 + 2 * (gs cU x * (px c x * q x)) + U3 x * q x ^ 2
    have a : gs cU x = gs cL x-gs cv x := by simp only [gs,cU,sub_mul,sum_sub_distrib]
    have b : gs c1 x = gs cU x-9/8*gs cL x := by simp only [gs,c1,sub_mul,sum_sub_distrib,mul_sum,mul_assoc]
    simp only [U3,b,a,eu,Pi.zero_apply]; /-> ⊢ 0 ≤ (gs cv x - Vn x) * (1 * q x + px c x) ^ 2 + (9 / 8 * Vn x + (gs cL x - gs cv x - 9 / 8 * gs cL x)) * px c x ^ 2 + 2 * ((gs cL x - gs cv x) * (px c x * q x)) + (gs cL x - gs cv x + 9 * (Vn x - gs cL x)) * q x ^ 2 -/ linarith [mul_nonneg (sub_nonneg.2 hx.1) (sq_nonneg (px c x-8*q x))]
  have w3 : Weight U3 := by unfold U3; /-> ⊢ Weight fun x => gs cU x + 9 * (Vn x - gs cL x) -/ fun_prop
  rw [integral_add (by fun_prop) (by fun_prop),integral_add (by fun_prop) (by fun_prop),integral_add (by fun_prop) (by fun_prop),integral_const_mul] at V
  --> V : 0 ≤ (((∫ (a : Space), (gs cv a - Vn a) * u a ^ 2) + ∫ (a : Space), (9 / 8 * Vn a + gs c1 a) * px c a ^ 2) + 2 * ∫ (a : Space), gs cU a * (px c a * q a)) + ∫ (a : Space), U3 a * q a ^ 2
  linarith [qpart cf r o tq,ppart c]
end W
end
end

-- Module TwoBody
def TwoBody.Facts : Prop :=
  (∀ «c» : ℕ, «c» < (4 : ℕ) → (Numerics.psd (Numerics.«bn4» «c») fun «i» «j» : ℕ => ((Numerics.«zSt» «c» «j» «i») - (if («j» < «i») then ((2 : ℝ) * (Numerics.«zR» «c» «i» «j»)) else (if («i» = «j») then ((Numerics.«zR» «c» «i» «j») + (0.00000000000000000001 : ℝ)) else (0 … (the rest restates the numerics in Lean)
section
noncomputable section
namespace W
open Finset QM Numerics
def PP := range ML ×ˢ range ML
def S2 (f : ℕ → ℕ → ℝ) := ∑ p ∈ range ML, ∑ q ∈ range ML, f p q
def S4 (f : ℕ → ℕ → ℕ → ℕ → ℝ) := S2 fun p q => S2 (f p q)
lemma S2c {f g} (h : ∀ p < ML, ∀ q < ML, f p q = g p q) : S2 f = S2 g := sr fun p a => sr (h p a)
lemma S4c {f g} (h : ∀ p < ML, ∀ q < ML, ∀ r < ML, ∀ s < ML, f p q r s = g p q r s) : S4 f = S4 g := S2c fun p a q b => S2c (h p a q b)
lemma S2p (f) : S2 f = ∑ a ∈ PP, f a.1 a.2 := (sum_product' ..).symm
lemma sw1 (f) : S4 f = S4 fun p q r s => f q p r s := by unfold S4; rw [S2,sum_comm]; /-> ⊢ ∑ y ∈ range ML, ∑ x ∈ range ML, S2 (f x y) = S2 fun p q => S2 ((fun p q r s => f q p r s) p q) -/ rfl
lemma sw2 (f) : S4 f = S4 fun p q r s => f p r q s := by simp only [S4,S2]; /-> ⊢ ∑ p ∈ range ML, ∑ q ∈ range ML, ∑ p_1 ∈ range ML, ∑ q_1 ∈ range ML, f p q p_1 q_1 = ∑ x ∈ range ML, ∑ q ∈ range ML, ∑ x_1 ∈ range ML, ∑ x_2 ∈ range ML, f x x_1 q x_2 -/ exact sr fun _ _ => sum_comm
lemma sw3 (f) : S4 f = S4 fun p q r s => f p q s r := S2c fun _ _ _ _ => sum_comm
lemma S4add (f g : ℕ → ℕ → ℕ → ℕ → ℝ) : S4 (fun p q r s => f p q r s+g p q r s) = S4 f+S4 g := by simp only [S4,S2,sum_add_distrib]
lemma S4sub (f g : ℕ → ℕ → ℕ → ℕ → ℝ) : S4 (fun p q r s => f p q r s-g p q r s) = S4 f-S4 g := by simp only [S4,S2,sum_sub_distrib]
lemma cls_lt (a b) : cls a b < 4 := by unfold cls pp; /-> ⊢ ((parL a + parL b) % 2 + if b ≤ a then 0 else 2) < 4 -/ split_ifs <;> omega
lemma S2cls (t : TwoBody.Facts) (f) : S2 f = ∑ c ∈ range 4, ∑ k ∈ range (bn4 c), f (ia c k) (ib c k) := by
  obtain ⟨-,a,b,-⟩ := t
  --> a : ∀ c < 4, ∀ k < bn4 c, ia c k < ML ∧ ib c k < ML ∧ cls (ia c k) (ib c k) = c ∧ pos (ia c k) (ib c k) = k
  --> b : ∀ a < ML, ∀ b < ML, pos a b < bn4 (cls a b) ∧ ia (cls a b) (pos a b) = a ∧ ib (cls a b) (pos a b) = b
  rw [S2p,sum_sigma']
  --> ⊢ ∑ a ∈ PP, f a.1 a.2 = ∑ x ∈ (range 4).sigma fun c => range (bn4 c), f (ia x.fst x.snd) (ib x.fst x.snd)
  refine sum_nbij' (fun x => ⟨cls x.1 x.2,pos x.1 x.2⟩) (fun x => (ia x.1 x.2,ib x.1 x.2)) ?_ ?_ ?_ ?_ ?_ <;> rintro ⟨p,q⟩ h <;>
    simp only [PP,mem_product,mem_sigma,mem_range] at h ⊢ <;> first | (have := b p h.1 q h.2; simp [this,cls_lt]) | (have := a p h.1 q h.2; simp [this])
lemma S4cls (t : TwoBody.Facts) (A : ℕ → ℕ → ℕ → ℕ → ℝ) (z : ∀ p < ML, ∀ r < ML, ∀ q < ML, ∀ s < ML, cls p q ≠ cls r s → A p q r s = 0) (v : ℕ → ℕ → ℝ) :
    S4 (fun p q r s => v p q*A p q r s*v r s) = ∑ c ∈ range 4, qf (bn4 c) (fun a b => A (ia c a) (ib c a) (ia c b) (ib c b)) fun a => v (ia c a) (ib c a) := by
  simp only [S4,S2cls t]; refine sr fun c hc => sr fun a ha => sum_eq_single_of_mem c (mem_range.2 hc) fun d hd n => sum_eq_zero fun b hb => ?_
  --> c : ℕ;  hc : c < 4;  a : ℕ;  ha : a < bn4 c;  d : ℕ;  hd : d ∈ range 4;  n : d ≠ c;  b : ℕ
  --> hb : b ∈ range (bn4 d)
  --> ⊢ v (ia c a) (ib c a) * A (ia c a) (ib c a) (ia d b) (ib d b) * v (ia d b) (ib d b) = 0
  have x := t.2.1 c hc a ha; have y := t.2.1 d (mem_range.1 hd) b (mem_range.1 hb)
  --> x : ia c a < ML ∧ ib c a < ML ∧ cls (ia c a) (ib c a) = c ∧ pos (ia c a) (ib c a) = a
  --> y : ia d b < ML ∧ ib d b < ML ∧ cls (ia d b) (ib d b) = d ∧ pos (ia d b) (ib d b) = b
  rw [z _ x.1 _ y.1 _ x.2.1 _ y.2.1 (by omega)]; /-> ⊢ v (ia c a) (ib c a) * 0 * v (ia d b) (ib d b) = 0 -/ simp
lemma cls_ne {p q r s} (h : cls p q ≠ cls r s) : pp p q ≠ pp r s ∨ 1+sgn p q*sgn r s = 0 ∧ sgn p q+sgn r s = 0 := by
  unfold cls at h; unfold sgn; /-> h : (pp p q + if q ≤ p then 0 else 2) ≠ pp r s + if s ≤ r then 0 else 2  ⊢ pp p q ≠ pp r s ∨ (1 + (if q ≤ p then 1 else -1) * if s ≤ r then 1 else -1) = 0 ∧ ((if q ≤ p then 1 else -1) + if s ≤ r then 1 else -1) = 0 -/ split_ifs at h ⊢ <;> first | (left; omega) | norm_num
def sy (w : ℕ → ℕ → ℝ) (p q : ℕ) := w p q+sgn p q*w q p
lemma sy_eq (w v : ℕ → ℕ → ℝ) : S2 (fun p q => w p q*v p q) = S2 fun p q => dgw p q*sy w p q*sy v p q := by
  have e (f) : S2 f = S2 (fun p q => f p q+f q p)/2 := by simp only [S2,sum_add_distrib]; rw [sum_comm (f := fun p q => f q p)]; /-> ⊢ ∑ p ∈ range ML, ∑ q ∈ range ML, f p q = (∑ p ∈ range ML, ∑ q ∈ range ML, f p q + ∑ y ∈ range ML, ∑ x ∈ range ML, f y x) / 2 -/ ring
  rw [e,e fun p q => dgw p q*_*_]; refine congrArg (·/2) (S2c fun p _ q _ => ?_)
  --> p : ℕ;  x✝¹ : p < ML;  q : ℕ;  x✝ : q < ML
  --> ⊢ w p q * v p q + w q p * v q p = dgw p q * sy w p q * sy v p q + dgw q p * sy w q p * sy v q p
  unfold dgw sy sgn; /-> ⊢ w p q * v p q + w q p * v q p = (if p = q then 1 / 4 else 1 / 2) * (w p q + (if q ≤ p then 1 else -1) * w q p) * (v p q + (if q ≤ p then 1 else -1) * v q p) + (if q = p then 1 / 4 else 1 / 2) * (w q p + (if p ≤ q then 1 else -1) * w p q) * (v q p + (if p ≤ q then 1 else -1) * v p q) -/ split_ifs <;> first | omega | (subst_vars; ring)
lemma tZ_eq (w : ℕ → ℕ → ℝ) : S4 (fun p q r s => ZZ p q r s*(w p q*w r s)) = S4 fun p q r s => sy w p q*tZ p q r s*sy w r s := by
  trans S2 fun p q => w p q*S2 fun r s => w r s*ZZ p q r s
  --> ⊢ (S4 fun p q r s => ZZ p q r s * (w p q * w r s)) = S2 fun p q => w p q * S2 fun r s => w r s * ZZ p q r s
  · simp only [S4,S2,mul_sum]; /-> ⊢ ∑ x ∈ range ML, ∑ q ∈ range ML, ∑ x_1 ∈ range ML, ∑ x_2 ∈ range ML, ZZ x q x_1 x_2 * (w x q * w x_1 x_2) = ∑ x ∈ range ML, ∑ x_1 ∈ range ML, ∑ x_2 ∈ range ML, ∑ i ∈ range ML, w x x_1 * (w x_2 i * ZZ x x_1 x_2 i) -/ exact sr fun _ _ => sr fun _ _ => sr fun _ _ => sr fun _ _ => by ring
  --> ⊢ (S2 fun p q => w p q * S2 fun r s => w r s * ZZ p q r s) = S4 fun p q r s => sy w p q * tZ p q r s * sy w r s
  simp only [sy_eq w]; generalize sy w = v
  --> v : ℕ → ℕ → ℝ
  --> ⊢ (S2 fun p q => dgw p q * v p q * sy (fun p q => S2 fun p_1 q_1 => dgw p_1 q_1 * v p_1 q_1 * sy (ZZ p q) p_1 q_1) p q) = S4 fun p q r s => v p q * tZ p q r s * v r s
  simp only [sy,S4,S2,mul_sum,← sum_add_distrib]; /-> ⊢ ∑ x ∈ range ML, ∑ x_1 ∈ range ML, ∑ x_2 ∈ range ML, ∑ i ∈ range ML, dgw x x_1 * v x x_1 * (dgw x_2 i * v x_2 i * (ZZ x x_1 x_2 i + sgn x_2 i * ZZ x x_1 i x_2) + sgn x x_1 * (dgw x_2 i * v x_2 i * (ZZ x_1 x x_2 i + sgn x_2 i * ZZ x_1 x i x_2))) = ∑ x ∈ range ML, ∑ q ∈ range ML, ∑ x_1 ∈ range ML, ∑ x_2 ∈ range ML, v x q * tZ x q x_1 x_2 * v x_1 x_2 -/ exact sr fun _ _ => sr fun _ _ => sr fun _ _ => sr fun _ _ => by simp only [tZ,ZZ]; /-> x✝⁷ : ℕ;  x✝⁶ : x✝⁷ < ML;  x✝⁵ : ℕ;  x✝⁴ : x✝⁵ < ML;  x✝³ : ℕ;  x✝² : x✝³ < ML;  x✝¹ : ℕ;  x✝ : x✝¹ < ML  ⊢ (long) -/ ring
lemma S2int {X : Type} [MeasureSpace X] {f : ℕ → ℕ → X → ℝ} (h : ∀ p q, Integrable (f p q)) (c : ℕ → ℕ → ℝ) : ∫ x, S2 (fun p q => c p q*f p q x) = S2 fun p q => c p q*∫ x, f p q x := by
  simp only [S2p]; rw [integral_finsetSum _ fun _ _ => (h _ _).const_mul _]; /-> ⊢ ∑ i ∈ PP, ∫ (a : X), c i.1 i.2 * f i.1 i.2 a = ∑ a ∈ PP, c a.1 a.2 * ∫ (x : X), f a.1 a.2 x -/ simp only [integral_const_mul]
def WW (y : Config 2) := 1/‖y 0-y 1‖+shf-wl ‖y 0-y 1‖
lemma wWW : Weight WW := by
  have (l : ℕ) : Weight fun y : Config 2 => Real.exp (-la l*‖y 0-y 1‖^2) := by
    simpa using (wG (a := la l) (abs_nonneg _) 0).comp (A := fun y : Config 2 => y 0-y 1) (by fun_prop (disch := decide))
  exact ((wKC.comp (A := fun y : Config 2 => y 0-y 1) (by fun_prop (disch := decide))).add (.const _)).sub (.sum _ fun l _ => (this l).const_mul _)
lemma bazley (h : Ints.Facts) (k : Orbs.Facts) (rf : Radial.Facts) (t : TwoBody.Facts) {u : Config 2 → ℝ} (hu : Rapid u) :
    S4 (fun p q r s => ZZ p q r s*((∫ y, fL p (y 0)*fL q (y 1)*u y)*∫ y, fL r (y 0)*fL s (y 1)*u y)) ≤ ∫ y, WW y*u y^2 := by
  let g := fun p q (y : Config 2) => fL p (y 0)*fL q (y 1)
  have rg (p q) : Rapid (g p q) := (tfL p).rapid.pair (tfL q).rapid
  let K := fun y : Config 2 => KS (y 0-y 1)
  have wK : Weight K := wKS.comp (by fun_prop (disch := decide))
  have me (p q r s) : ∫ y, K y*g p q y*g r s y = moL p r q s := by
    rw [(integral_two_particles ((wK.mul_rapid ((rg p q).mul_slow (rg r s).slow)).integrable.congr (.of_forall fun _ => (mul_assoc ..).symm))).1,moL_eq h k]
    --> ⊢ ∫ (y : Space) (z : Space), K ![y, z] * g p q ![y, z] * g r s ![y, z] = J (KM 1) (fL p * fL r) (fL q * fL s)
    refine congrArg (integral _) (funext fun x => congrArg (integral _) (funext fun y => ?_)); simp [K,g,KM]; /-> x y : Space  ⊢ KS (x - y) * (fL p x * fL q y) * (fL r x * fL s y) = fL p x * fL r x * (fL q y * fL s y) * KS (x - y) -/ ring
  have pt : ∀ᵐ y, 0 < K y ∧ 1 ≤ K y*WW y := ae_distinct.mono fun y d => kernel rf (norm_sub_pos_iff.2 (d 0 1 (by decide)))
  refine (tZ_eq fun p q => ∫ y, g p q y*u y).trans_le ?_
  --> ⊢ (S4 fun p q r s => sy (fun p q => ∫ (y : Config 2), g p q y * u y) p q * tZ p q r s * sy (fun p q => ∫ (y : Config 2), g p q y * u y) r s) ≤ ∫ (y : Config 2), WW y * u y ^ 2
  clear_value g K
  set v := sy fun p q => ∫ y, g p q y*u y
  --> ⊢ (S4 fun p q r s => v p q * tZ p q r s * v r s) ≤ ∫ (y : Config 2), WW y * u y ^ 2
  let e := fun p q y => g p q y+sgn p q*g q p y
  have re (p q) : Rapid (e p q) := (rg _ _).add ((rg _ _).const_mul _)
  have ev (p q) : ∫ y, e p q y*u y = v p q := by
    simp only [e,add_mul,mul_assoc]; rw [integral_add (by fun_prop) (by fun_prop),integral_const_mul]; /-> ⊢ (∫ (a : Config 2), g p q a * u a) + sgn p q * ∫ (a : Config 2), g q p a * u a = v p q -/ rfl
  have ms (p q r s) : moL p q r s = moL r s p q := by simp only [moL_eq h k]; /-> ⊢ J (KM 1) (fL p * fL q) (fL r * fL s) = J (KM 1) (fL r * fL s) (fL p * fL q) -/ exact J_comm (wKM 1) (rKM 1) (rmul (tfL _) (tfL _)) (rmul (tfL _) (tfL _))
  have ee (p q r s) : ∫ y, K y*e p q y*e r s y = tS p q r s := by
    trans ∫ y, K y*g p q y*g r s y+sgn p q*(K y*g q p y*g r s y)+sgn r s*(K y*g p q y*g s r y)+sgn p q*sgn r s*(K y*g q p y*g s r y)
    --> ⊢ … = ∫ (y : Config 2), K y * g p q y * g r s y + sgn p q * (K y * g q p y * g r s y) + sgn r s * (K y * g p q y * g s r y) + sgn p q * sgn r s * (K y * g q p y * g s r y)
    · exact congrArg _ (funext fun y => by simp only [e]; /-> y : Config 2  ⊢ K y * (g p q y + sgn p q * g q p y) * (g r s y + sgn r s * g s r y) = … -/ ring)
    --> ⊢ ∫ (y : Config 2), K y * g p q y * g r s y + sgn p q * (K y * g q p y * g r s y) + sgn r s * (K y * g p q y * g s r y) + sgn p q * sgn r s * (K y * g q p y * g s r y) = tS p q r s
    rw [integral_add (by fun_prop) (by fun_prop),integral_add (by fun_prop) (by fun_prop),integral_add (by fun_prop) (by fun_prop)]
    --> ⊢ (((∫ (a : Config 2), K a * g p q a * g r s a) + ∫ (a : Config 2), sgn p q * (K a * g q p a * g r s a)) + ∫ (a : Config 2), sgn r s * (K a * g p q a * g s r a)) + ∫ (a : Config 2), sgn p q * sgn r s * (K a * g q p a * g s r a) = tS p q r s
    simp only [integral_const_mul,me,tS]; rw [ms q r,ms q s]; /-> ⊢ moL p r q s + sgn p q * moL p s q r + sgn r s * moL p s q r + sgn p q * sgn r s * moL p r q s = (1 + sgn p q * sgn r s) * moL p r q s + (sgn p q + sgn r s) * moL p s q r -/ ring
  clear_value e v
  have ck (c) (hc : c < 4) : Chk (bn4 c) (fun a b => tS (ia c a) (ib c a) (ia c b) (ib c b)) (fun a b => tZ (ia c a) (ib c a) (ia c b) (ib c b)) := chk_of (t.1 c hc)
  choose! y hy using fun c hc => (ck c hc).le fun a => v (ia c a) (ib c a)
  --> y : ℕ → ℕ → ℝ
  --> hy : ∀ c < 4, (qf (bn4 c) (fun a b => tZ (ia c a) (ib c a) (ia c b) (ib c b)) fun a => v (ia c a) (ib c a)) ≤ 2 * ∑ i ∈ range (bn4 c), y c i * v (ia c i) (ib c i) - qf (bn4 c) (fun a b => tS (ia c a) (ib c a) (ia c b) (ib c b)) (y c)
  let Y := fun p q => y (cls p q) (pos p q)
  have eY (c) (hc : c < 4) (a) (ha : a < bn4 c) : Y (ia c a) (ib c a) = y c a := by simp only [Y,t.2.1 c hc a ha]
  let F := fun x => ∑ a ∈ PP, Y a.1 a.2*e a.1 a.2 x
  have rF : Rapid F := .sum _ fun _ _ => (re _ _).const_mul _
  have A : ∫ x, F x*u x = S2 fun p q => Y p q*v p q := by
    simp only [← ev]; rw [← S2int fun _ _ => by fun_prop]; /-> ⊢ ∫ (x : Config 2), F x * u x = ∫ (x : Config 2), S2 fun p q => Y p q * (e p q x * u x) -/ simp only [F,S2p,sum_mul,mul_assoc]
  have B : ∫ x, K x*F x*F x = S4 fun p q r s => Y p q*tS p q r s*Y r s := by
    simp only [S4,S2p,← ee]; rw [← integral_sum_mul_sum _ _ _ _ fun _ _ _ _ => by fun_prop]
    --> ⊢ ∫ (x : Config 2), K x * F x * F x = ∫ (x : Config 2), (∑ i ∈ PP, Y i.1 i.2 * (K x * e i.1 i.2 x)) * ∑ j ∈ PP, Y j.1 j.2 * e j.1 j.2 x
    simp only [mul_left_comm _ (K _),← mul_sum,F]
  clear_value F
  have wW := wWW
  --> wW : Weight WW
  have C : ∫ x, 2*(F x*u x)-K x*F x*F x ≤ ∫ y, WW y*u y^2 := integral_mono_ae (by fun_prop) (by fun_prop) <| pt.mono fun x ⟨a,b⟩ =>
    le_of_mul_le_mul_left (by nlinarith [sq_nonneg (K x*F x-u x),mul_nonneg (sub_nonneg.2 b) (sq_nonneg (u x))]) a
  rw [integral_sub (by fun_prop) (by fun_prop),integral_const_mul,A,B] at C
  --> C : ((2 * S2 fun p q => Y p q * v p q) - S4 fun p q r s => Y p q * tS p q r s * Y r s) ≤ ∫ (y : Config 2), WW y * u y ^ 2
  refine le_trans ?_ C
  --> ⊢ … ≤ (2 * S2 fun p q => Y p q * v p q) - S4 fun p q r s => Y p q * tS p q r s * Y r s
  rw [S4cls t tZ,S4cls t tS,S2cls t,mul_sum,← sum_sub_distrib]
  --> ⊢ (∑ c ∈ range 4, qf (bn4 c) (fun a b => tZ (ia c a) (ib c a) (ia c b) (ib c b)) fun a => v (ia c a) (ib c a)) ≤ ∑ x ∈ range 4, (2 * ∑ k ∈ range (bn4 x), Y (ia x k) (ib x k) * v (ia x k) (ib x k) - qf (bn4 x) (fun a b => tS (ia x a) (ib x a) (ia x b) (ib x b)) fun a => Y (ia x a) (ib x a))
  · refine sum_le_sum fun c hc => (hy c (mem_range.1 hc)).trans_eq ?_
    --> c : ℕ;  hc : c ∈ range 4
    --> ⊢ 2 * ∑ i ∈ range (bn4 c), y c i * v (ia c i) (ib c i) - qf (bn4 c) (fun a b => tS (ia c a) (ib c a) (ia c b) (ib c b)) (y c) = 2 * ∑ k ∈ range (bn4 c), Y (ia c k) (ib c k) * v (ia c k) (ib c k) - qf (bn4 c) (fun a b => tS (ia c a) (ib c a) (ia c b) (ib c b)) fun a => Y (ia c a) (ib c a)
    have := fun a ha => eY c (mem_range.1 hc) a (mem_range.1 ha)
    --> this : ∀ a ∈ range (bn4 c), Y (ia c a) (ib c a) = y c a
    simp +contextual only [qf,this]
  --> ⊢ ∀ p < ML, ∀ r < ML, ∀ q < ML, ∀ s < ML, cls p q ≠ cls r s → tS p q r s = 0
  · intro p _ r _ q _ s _ n; rcases cls_ne n with n|n; swap; /-> p : ℕ;  a✝³ : p < ML;  r : ℕ;  a✝² : r < ML;  q : ℕ;  a✝¹ : q < ML;  s : ℕ;  a✝ : s < ML;  n✝ : cls p q ≠ cls r s;  n : 1 + sgn p q * sgn r s = 0 ∧ sgn p q + sgn r s = 0 -/ simp [tS,n.1,n.2]
    --> p : ℕ;  a✝³ : p < ML;  r : ℕ;  a✝² : r < ML;  q : ℕ;  a✝¹ : q < ML;  s : ℕ;  a✝ : s < ML
    --> n✝ : cls p q ≠ cls r s;  n : pp p q ≠ pp r s  ⊢ tS p q r s = 0
    have z (p q r s) := J_par (rKM 1) ((pfL k p).mul (pfL k q)) ((pfL k r).mul (pfL k s))
    --> z : ∀ (p q r s : ℕ), (parL p + parL q + (parL r + parL s)) % 2 = 1 → J (KM 1) (fL p * fL q) (fL r * fL s) = 0
    unfold pp at n; rw [tS,moL_eq h k,moL_eq h k,z _ _ _ _ (by omega),z _ _ _ _ (by omega)]; /-> n : (parL p + parL q) % 2 ≠ (parL r + parL s) % 2  ⊢ (1 + sgn p q * sgn r s) * 0 + (sgn p q + sgn r s) * 0 = 0 -/ simp
  --> ⊢ ∀ p < ML, ∀ r < ML, ∀ q < ML, ∀ s < ML, cls p q ≠ cls r s → tZ p q r s = 0
  · intro p hp r hr q hq s hs n; rcases cls_ne n with n|n; swap; /-> p : ℕ;  hp : p < ML;  r : ℕ;  hr : r < ML;  q : ℕ;  hq : q < ML;  s : ℕ;  hs : s < ML;  n✝ : cls p q ≠ cls r s;  n : 1 + sgn p q * sgn r s = 0 ∧ sgn p q + sgn r s = 0 -/ simp [tZ,n.1,n.2]
    --> p : ℕ;  hp : p < ML;  r : ℕ;  hr : r < ML;  q : ℕ;  hq : q < ML;  s : ℕ;  hs : s < ML
    --> n✝ : cls p q ≠ cls r s;  n : pp p q ≠ pp r s  ⊢ tZ p q r s = 0
    have z (p q r s) (a : p < ML) (b : r < ML) (n : (parL p+parL q)%2 ≠ (parL r+parL s)%2) : YY p q r s = 0 := by
      have g (w p q r s) (n : (parL p+parL q)%2 ≠ (parL r+parL s)%2) : GM w p q r s = 0 := if_neg n
      simp (disch := omega) only [YY,g]; split_ifs with e; swap; /-> re : ∀ (p q : ℕ), Rapid (e✝ p q);  ev : ∀ (p q : ℕ), ∫ (y : Config 2), e✝ p q y * u y = v p q;  ee : ∀ (p q r s : ℕ), ∫ (y : Config 2), K y * e✝ p q y * e✝ r s y = tS p q r s;  e : ¬q = s  ⊢ 0 - 2 * 0 - 0 + 0 - 0 = 0 -/ simp
      --> re : ∀ (p q : ℕ), Rapid (e✝ p q);  ev : ∀ (p q : ℕ), ∫ (y : Config 2), e✝ p q y * u y = v p q
      --> ee : ∀ (p q r s : ℕ), ∫ (y : Config 2), K y * e✝ p q y * e✝ r s y = tS p q r s;  e : q = s
      --> ⊢ 0 - 2 * 0 - 0 + 0 - XM p r = 0
      subst e; /-> e : ℕ → ℕ → Config 2 → ℝ;  re : ∀ (p q : ℕ), Rapid (e p q);  ev : ∀ (p q : ℕ), ∫ (y : Config 2), e p q y * u y = v p q;  ee : ∀ (p q r s : ℕ), ∫ (y : Config 2), K y * e p q y * e r s y = tS p q r s;  hs : s < ML;  n✝¹ : cls p✝ q✝ ≠ cls r✝ s;  n✝ : pp p✝ q✝ ≠ pp r✝ s;  n : (parL p + parL q) % 2 ≠ (parL r + parL q) % 2 -/ simp [(t.2.2.2.2.2.2.1 p a r b).resolve_left (by unfold pp; /-> ⊢ ¬(parL p + parL r) % 2 = 0 -/ omega)]
    unfold pp at n; simp (disch := omega) only [tZ,ZZ,z]; /-> n : (parL p + parL q) % 2 ≠ (parL r + parL s) % 2  ⊢ dgw p q * ((1 + sgn p q * sgn r s) * (0 + 0) + (sgn p q + sgn r s) * (0 + 0)) * dgw r s = 0 -/ simp
lemma gram (w) (u : ℕ → ℕ → Fock) : 0 ≤ S4 fun p q r s => GM w p q r s*inner ℝ (u p q) (u r s) := by
  let L := fun c k p q => if pp p q = c then rs w p q*((LD (lof w p q+k) : ℝ)-32768) else 0
  have e (p q r s) : GM w p q r s = ∑ c ∈ range 2, ∑ k ∈ range (rk w c), L c k p q*L c k r s := by
    rw [sum_eq_single_of_mem (pp p q) (mem_range.2 (Nat.mod_lt _ two_pos)) fun c _ n => by simp [L,n.symm]]
    --> ⊢ GM w p q r s = ∑ k ∈ range (rk w (pp p q)), L (pp p q) k p q * L (pp p q) k r s
    simp only [GM,L,if_true,eq_comm (a := pp r s)]; split_ifs with a; swap; /-> a : ¬pp p q = pp r s  ⊢ 0 = ∑ x ∈ range (rk w (pp p q)), rs w p q * (↑(LD (lof w p q + x)) - 32768) * 0 -/ simp
    --> a : pp p q = pp r s
    --> ⊢ rs w p q * rs w r s * (↑(∑ k ∈ range (rk w (pp p q)), LD (lof w p q + k) * LD (lof w r s + k) + rk w (pp p q) * 1073741824) - ↑(32768 * (lsum w p q + lsum w r s))) = ∑ x ∈ range (rk w (pp p q)), rs w p q * (↑(LD (lof w p q + x)) - 32768) * (rs w r s * (↑(LD (lof w r s + x)) - 32768))
    simp only [lsum,← a]; generalize rk w _ = n; push_cast
    --> n : ℕ
    --> ⊢ rs w p q * rs w r s * (∑ x ∈ range n, ↑(LD (lof w p q + x)) * ↑(LD (lof w r s + x)) + ↑n * 1073741824 - 32768 * (∑ x ∈ range n, ↑(LD (lof w p q + x)) + ∑ x ∈ range n, ↑(LD (lof w r s + x)))) = ∑ x ∈ range n, …
    induction n with
    --> ⊢ rs w p q * rs w r s * (∑ x ∈ range 0, … + ↑0 * 1073741824 - 32768 * (∑ x ∈ range 0, ↑(LD (lof w p q + x)) + ∑ x ∈ range 0, ↑(LD (lof w r s + x)))) = ∑ x ∈ range 0, …
    | zero => simp
    --> ih : rs w p q * rs w r s * (∑ x ∈ range n, ↑(LD (lof w p q + x)) * ↑(LD (lof w r s + x)) + ↑n * 1073741824 - 32768 * (∑ x ∈ range n, ↑(LD (lof w p q + x)) + ∑ x ∈ range n, ↑(LD (lof w r s + x)))) = ∑ x ∈ range n, rs w p q * (↑(LD (lof w p q + x)) - 32768) * (rs w r s * (↑(LD (lof w r s + x)) - 32768))
    --> ⊢ rs w p q * rs w r s * (∑ x ∈ range (n + 1), … + ↑(n + 1) * 1073741824 - 32768 * (∑ x ∈ range (n + 1), ↑(LD (lof w p q + x)) + ∑ x ∈ range (n + 1), ↑(LD (lof w r s + x)))) = ∑ x ∈ range (n + 1), …
    | succ n ih => simp only [sum_range_succ,← ih]; push_cast; ring
  clear_value L
  simp only [S4,S2p,e,sum_mul,sum_comm (s := PP) (t := range _)]
  --> ⊢ 0 ≤ ∑ x ∈ range 2, ∑ y ∈ range (rk w x), ∑ x_1 ∈ PP, ∑ x_2 ∈ PP, L x y x_1.1 x_1.2 * L x y x_2.1 x_2.2 * inner ℝ (u x_1.1 x_1.2) (u x_2.1 x_2.2)
  refine sum_nonneg fun c _ => sum_nonneg fun k _ => (real_inner_self_nonneg (x := ∑ a ∈ PP, L c k a.1 a.2 • u a.1 a.2)).trans_eq ?_
  --> c : ℕ;  x✝¹ : c ∈ range 2;  k : ℕ;  x✝ : k ∈ range (rk w c)
  --> ⊢ inner ℝ (∑ a ∈ PP, L c k a.1 a.2 • u a.1 a.2) (∑ a ∈ PP, L c k a.1 a.2 • u a.1 a.2) = ∑ x ∈ PP, ∑ x_1 ∈ PP, L c k x.1 x.2 * L c k x_1.1 x_1.2 * inner ℝ (u x.1 x.2) (u x_1.1 x_1.2)
  rw [sum_inner]; simp only [inner_sum,real_inner_smul_left,real_inner_smul_right]; /-> ⊢ ∑ x ∈ PP, ∑ x_1 ∈ PP, L c k x_1.1 x_1.2 * (L c k x.1 x.2 * inner ℝ (u x.1 x.2) (u x_1.1 x_1.2)) = … -/ exact sc1 fun _ _ => sc1 fun _ _ => by ring
section
variable (m : SpinOrbitals (·%2) (spinCount 15 9))
def g1 (p q : ℕ) := ∑ x ∈ range 2, m.γ (2*p+x) (2*q+x)
def g2 (p q r s : ℕ) := ∑ x ∈ range 2, ∑ y ∈ range 2, m.Γ (2*p+x) (2*q+y) (2*r+x) (2*s+y)
local notation "δ" => SpinOrbitals.δ
lemma dd (p q) : δ (2*p) (2*q) = δ p q ∧ δ (2*p+1) (2*q+1) = δ p q ∧ δ (2*p) (2*q+1) = 0 ∧ δ (2*p+1) (2*q) = 0 := by
  simp [SpinOrbitals.δ]; omega
lemma sos0 : 0 ≤ S4 fun p q r s => GM 0 p q r s*(δ q s*g1 m p r+g2 m p s q r-rho r s*g1 m p q-rho p q*g1 m r s+rho p q*rho r s) := by
  refine (gram 0 fun p q => m.c (2*q) (m.a (2*p) m.Ψ)+m.c (2*q+1) (m.a (2*p+1) m.Ψ)-rho p q•m.Ψ).trans_eq (S4c fun p _ q _ r _ s _ => congrArg _ ?_)
  --> p : ℕ;  x✝³ : p < ML;  q : ℕ;  x✝² : q < ML;  r : ℕ;  x✝¹ : r < ML;  s : ℕ;  x✝ : s < ML
  --> ⊢ inner ℝ ((m.c (2 * q)) ((m.a (2 * p)) m.Ψ) + (m.c (2 * q + 1)) ((m.a (2 * p + 1)) m.Ψ) - rho p q • m.Ψ) ((m.c (2 * s)) ((m.a (2 * r)) m.Ψ) + (m.c (2 * s + 1)) ((m.a (2 * r + 1)) m.Ψ) - rho r s • m.Ψ) = … + rho p q * rho r s
  have a (p q) : inner ℝ (m.c q (m.a p m.Ψ)) m.Ψ = m.γ p q := m.adjoint ..
  have b (p q) : inner ℝ m.Ψ (m.c q (m.a p m.Ψ)) = m.γ p q := by rw [real_inner_comm,a]
  simp only [inner_sub_left,inner_sub_right,inner_add_left,inner_add_right,real_inner_smul_left,real_inner_smul_right,m.G,a,b,m.normal,dd,g1,g2,sum_range_succ,sum_range_zero,add_zero,m.Γ_swap_right _ _ (2*r),m.Γ_swap_right _ _ (2*r+1)]; ring
lemma sos1 : 0 ≤ S4 fun p q r s => GM 1 p q r s*(3*(δ q s*g1 m p r)-2*g2 m p s r q-g2 m p s q r) := by
  have a := gram 1 fun p q => m.c (2*q) (m.a (2*p) m.Ψ)-m.c (2*q+1) (m.a (2*p+1) m.Ψ)
  --> a : 0 ≤ S4 fun p q r s => GM 1 p q r s * inner ℝ ((m.c (2 * q)) ((m.a (2 * p)) m.Ψ) - (m.c (2 * q + 1)) ((m.a (2 * p + 1)) m.Ψ)) ((m.c (2 * s)) ((m.a (2 * r)) m.Ψ) - (m.c (2 * s + 1)) ((m.a (2 * r + 1)) m.Ψ))
  have b := add_nonneg (gram 1 fun p q => m.c (2*q) (m.a (2*p+1) m.Ψ)) (gram 1 fun p q => m.c (2*q+1) (m.a (2*p) m.Ψ))
  --> b : 0 ≤ (S4 fun p q r s => GM 1 p q r s * inner ℝ ((m.c (2 * q)) ((m.a (2 * p + 1)) m.Ψ)) ((m.c (2 * s)) ((m.a (2 * r + 1)) m.Ψ))) + S4 fun p q r s => GM 1 p q r s * inner ℝ ((m.c (2 * q + 1)) ((m.a (2 * p)) m.Ψ)) ((m.c (2 * s + 1)) ((m.a (2 * r)) m.Ψ))
  have c := add_nonneg a (add_nonneg b b); simp only [← S4add] at c
  refine c.trans_eq (S4c fun p _ q _ r _ s _ => ?_)
  --> p : ℕ;  x✝³ : p < ML;  q : ℕ;  x✝² : q < ML;  r : ℕ;  x✝¹ : r < ML;  s : ℕ;  x✝ : s < ML  ⊢ (long)
  simp only [inner_sub_left,inner_sub_right,m.G,dd,g1,g2,sum_range_succ,sum_range_zero,add_zero,m.Γ_swap_right _ _ (2*r),m.Γ_swap_right _ _ (2*r+1)]; ring
lemma sos2 : 0 ≤ S4 fun p q r s => GM 2 p q r s*(4*(δ p r*δ q s)-2*(δ p s*δ q r)-2*(δ p r*g1 m s q)-2*(δ q s*g1 m r p)+δ p s*g1 m r q+δ q r*g1 m s p+g2 m r s p q) := by
  have a (x y) := gram 2 fun p q => m.c (2*p+x) (m.c (2*q+y) m.Ψ)
  --> a : ∀ (x y : ℕ), 0 ≤ S4 fun p q r s => GM 2 p q r s * inner ℝ ((m.c (2 * p + x)) ((m.c (2 * q + y)) m.Ψ)) ((m.c (2 * r + x)) ((m.c (2 * s + y)) m.Ψ))
  have c := add_nonneg (add_nonneg (a 0 0) (a 0 1)) (add_nonneg (a 1 0) (a 1 1)); simp only [← S4add] at c
  refine c.trans_eq (S4c fun p _ q _ r _ s _ => ?_)
  --> p : ℕ;  x✝³ : p < ML;  q : ℕ;  x✝² : q < ML;  r : ℕ;  x✝¹ : r < ML;  s : ℕ;  x✝ : s < ML  ⊢ (long)
  simp only [m.Q,dd,g1,g2,sum_range_succ,sum_range_zero,add_zero]; ring
lemma sos3 (t : psd ML XM) : 0 ≤ S2 fun p q => XM p q*(14*g1 m p q-∑ r ∈ range ML, g2 m p r q r) := by
  have a (x y) (hx : x < 2) (hy : y < 2) : 0 ≤ S2 fun p q => XM p q*((spinCount 15 9 y-δ x y)*m.γ (2*p+x) (2*q+x)-∑ r ∈ range ML, m.Γ (2*p+x) (2*r+y) (2*q+x) (2*r+y)) := by
    have := m.psd_contraction y (I := (range ML).image (2*·+y)) (by simp; omega) ML (2*·+x)
    --> this : psd ML fun i j => (↑(spinCount 15 9 y) - δ ((2 * j + x) % 2) y) * m.γ (2 * i + x) (2 * j + x) - ∑ r ∈ image (fun x => 2 * x + y) (range ML), m.Γ (2 * i + x) r (2 * j + x) r
    simp only [sum_image (g := (2*·+y)) (s := range ML) (fun _ _ _ _ h => by simpa using h),Nat.mul_add_mod,Nat.mod_eq_of_lt hx] at this
    --> this : psd ML fun i j => (↑(spinCount 15 9 y) - δ x y) * m.γ (2 * i + x) (2 * j + x) - ∑ x_1 ∈ range ML, m.Γ (2 * i + x) (2 * x_1 + y) (2 * j + x) (2 * x_1 + y)
    refine psd_trace t this fun _ _ _ _ => congrArg₂ _ (congrArg _ (real_inner_comm ..)) (sr fun _ _ => real_inner_comm ..)
  have c := add_nonneg (add_nonneg (a 0 0 two_pos two_pos) (a 0 1 two_pos one_lt_two)) (add_nonneg (a 1 0 one_lt_two two_pos) (a 1 1 one_lt_two one_lt_two))
  simp only [S2,← sum_add_distrib] at c; refine c.trans_eq (S2c fun p _ q _ => ?_)
  --> p : ℕ;  x✝¹ : p < ML;  q : ℕ;  x✝ : q < ML  ⊢ (long)
  simp [g1,g2,sum_range_succ _ 1,sum_add_distrib,spinCount,SpinOrbitals.δ]; ring
lemma sos (t : psd ML XM) : 0 ≤ S4 (fun p q r s => ZZ p q r s*g2 m p q r s)/2+S2 (fun p q => hY p q*g1 m p q)+cY := by
  have z : S4 (fun p q r s => ZZ p q r s*g2 m p q r s)/2 = S4 fun p q r s => YY p q r s*g2 m p q r s := by
    have : S4 (fun p q r s => YY q p s r*g2 m p q r s) = S4 fun p q r s => YY p q r s*g2 m p q r s := by
      rw [sw1,sw3]; refine S4c fun _ _ _ _ _ _ _ _ => congrArg _ (sum_comm.trans (sr fun _ _ => sr fun _ _ => ?_))
      --> x✝¹¹ : ℕ;  x✝¹⁰ : x✝¹¹ < ML;  x✝⁹ : ℕ;  x✝⁸ : x✝⁹ < ML;  x✝⁷ : ℕ;  x✝⁶ : x✝⁷ < ML;  x✝⁵ : ℕ
      --> x✝⁴ : x✝⁵ < ML;  x✝³ : ℕ;  x✝² : x✝³ < 2;  x✝¹ : ℕ;  x✝ : x✝¹ < 2
      --> ⊢ m.Γ (2 * x✝⁹ + x✝¹) (2 * x✝¹¹ + x✝³) (2 * x✝⁵ + x✝¹) (2 * x✝⁷ + x✝³) = m.Γ (2 * x✝¹¹ + x✝³) (2 * x✝⁹ + x✝¹) (2 * x✝⁷ + x✝³) (2 * x✝⁵ + x✝¹)
      rw [m.Γ_swap_left,m.Γ_swap_right,neg_neg]
    simp only [ZZ,add_mul,S4add,this,add_self_div_two]
  have a := sos0 m; have b := sos1 m; have c := sos2 m; have d := sos3 m t
  --> a : 0 ≤ S4 fun p q r s => GM 0 p q r s * (δ q s * g1 m p r + g2 m p s q r - rho r s * g1 m p q - rho p q * g1 m r s + rho p q * rho r s)
  --> b : 0 ≤ S4 fun p q r s => GM 1 p q r s * (3 * (δ q s * g1 m p r) - 2 * g2 m p s r q - g2 m p s q r)
  --> c : 0 ≤ S4 fun p q r s => GM 2 p q r s * (4 * (δ p r * δ q s) - 2 * (δ p s * δ q r) - 2 * (δ p r * g1 m s q) - 2 * (δ q s * g1 m r p) + δ p s * g1 m r q + δ q r * g1 m s p + g2 m r s p q)
  --> d : 0 ≤ S2 fun p q => XM p q * (14 * g1 m p q - ∑ r ∈ range ML, g2 m p r q r)
  rw [z]; clear z; generalize g1 m = g at *; generalize g2 m = G at *
  --> g : ℕ → ℕ → ℝ;  G : ℕ → ℕ → ℕ → ℕ → ℝ
  --> a : 0 ≤ S4 fun p q r s => GM 0 p q r s * (δ q s * g p r + G p s q r - rho r s * g p q - rho p q * g r s + rho p q * rho r s)
  --> b : 0 ≤ S4 fun p q r s => GM 1 p q r s * (3 * (δ q s * g p r) - 2 * G p s r q - G p s q r)
  --> c : 0 ≤ S4 fun p q r s => GM 2 p q r s * (… - 2 * (δ p r * g s q) - 2 * (δ q s * g r p) + δ p s * g r q + δ q r * g s p + G r s p q)
  --> d : 0 ≤ S2 fun p q => XM p q * (14 * g p q - ∑ r ∈ range ML, G p r q r)
  --> ⊢ 0 ≤ ((S4 fun p q r s => YY p q r s * G p q r s) + S2 fun p q => hY p q * g p q) + cY
  have e1 : S4 (fun p q r s => GM 0 p q r s*G p s q r) = _ := (sw3 _).trans (sw2 _)
  --> e1 : (S4 fun p q r s => GM 0 p q r s * G p s q r) = S4 fun p q r s => GM 0 p r s q * G p q r s
  have e2 : S4 (fun p q r s => GM 1 p q r s*G p s q r) = _ := (sw3 _).trans (sw2 _)
  --> e2 : (S4 fun p q r s => GM 1 p q r s * G p s q r) = S4 fun p q r s => GM 1 p r s q * G p q r s
  have e3 : S4 (fun p q r s => GM 1 p q r s*(2*G p s r q)) = _ := (sw3 _).trans ((sw2 _).trans (sw3 _))
  --> e3 : (S4 fun p q r s => GM 1 p q r s * (2 * G p s r q)) = S4 fun p q r s => GM 1 p s r q * (2 * G p q r s)
  have sw (f) : S4 f = S4 fun p q r s => f r s p q := by rw [sw2,sw1,sw3,sw2]
  have e4 := sw fun p q r s => GM 2 p q r s*G r s p q
  --> e4 : (S4 fun p q r s => GM 2 p q r s * G r s p q) = S4 fun p q r s => GM 2 r s p q * G p q r s
  have e5 := sw fun p q r s => GM 0 p q r s*(rho p q*g r s)
  --> e5 : (S4 fun p q r s => GM 0 p q r s * (rho p q * g r s)) = S4 fun p q r s => GM 0 r s p q * (rho r s * g p q)
  have e6 := sw fun p q r s => GM 0 p q r s*(rho p q*rho r s)
  --> e6 : (S4 fun p q r s => GM 0 p q r s * (rho p q * rho r s)) = S4 fun p q r s => GM 0 r s p q * (rho r s * rho p q)
  have e7 : S4 (fun p q r s => GM 0 p q r s*(rho p q*rho r s)) = S4 fun p q r s => GM 0 p q r s*(rho r s*rho p q) := S4c (by intros; /-> p✝ : ℕ;  a✝³ : p✝ < ML;  q✝ : ℕ;  a✝² : q✝ < ML;  r✝ : ℕ;  a✝¹ : r✝ < ML;  s✝ : ℕ;  a✝ : s✝ < ML  ⊢ GM 0 p✝ q✝ r✝ s✝ * (rho p✝ q✝ * rho r✝ s✝) = GM 0 p✝ q✝ r✝ s✝ * (rho r✝ s✝ * rho p✝ q✝) -/ ring)
  have f1 := sw2 fun p q r s => GM 0 p q r s*(δ q s*g p r)
  --> f1 : (S4 fun p q r s => GM 0 p q r s * (δ q s * g p r)) = S4 fun p q r s => GM 0 p r q s * (δ r s * g p q)
  have f2 := sw2 fun p q r s => GM 1 p q r s*(3*(δ q s*g p r))
  --> f2 : (S4 fun p q r s => GM 1 p q r s * (3 * (δ q s * g p r))) = S4 fun p q r s => GM 1 p r q s * (3 * (δ r s * g p q))
  have f3 : S4 (fun p q r s => GM 2 p q r s*(2*(δ p r*g s q))) = _ := (sw1 _).trans ((sw3 _).trans ((sw2 _).trans (sw1 _)))
  --> f3 : (S4 fun p q r s => GM 2 p q r s * (2 * (δ p r * g s q))) = S4 fun p q r s => GM 2 r q s p * (2 * (δ r s * g p q))
  have f4 : S4 (fun p q r s => GM 2 p q r s*(2*(δ q s*g r p))) = _ := (sw2 _).trans (sw1 _)
  --> f4 : (S4 fun p q r s => GM 2 p q r s * (2 * (δ q s * g r p))) = S4 fun p q r s => GM 2 q r p s * (2 * (δ r s * g p q))
  have f5 : S4 (fun p q r s => GM 2 p q r s*(δ p s*g r q)) = _ := (sw1 _).trans ((sw2 _).trans (sw1 _))
  --> f5 : (S4 fun p q r s => GM 2 p q r s * (δ p s * g r q)) = S4 fun p q r s => GM 2 r q p s * (δ r s * g p q)
  have f6 : S4 (fun p q r s => GM 2 p q r s*(δ q r*g s p)) = _ := (sw3 _).trans ((sw2 _).trans (sw1 _))
  --> f6 : (S4 fun p q r s => GM 2 p q r s * (δ q r * g s p)) = S4 fun p q r s => GM 2 q r s p * (δ r s * g p q)
  have f7 : ∑ p ∈ range ML, ∑ q ∈ range ML, ∑ r ∈ range ML, XM p q*G p r q r = _ := sr fun _ _ => sum_comm
  --> f7 : ∑ p ∈ range ML, ∑ q ∈ range ML, ∑ r ∈ range ML, XM p q * G p r q r = ∑ i ∈ range ML, ∑ y ∈ range ML, ∑ x ∈ range ML, XM i x * G i y x y
  simp only [mul_add,mul_sub,S4add,S4sub] at a b c
  --> a : 0 ≤ ((((S4 fun p q r s => GM 0 p q r s * (δ q s * g p r)) + S4 fun p q r s => GM 0 p q r s * G p s q r) - S4 fun p q r s => GM 0 p q r s * (rho r s * g p q)) - S4 fun p q r s => GM 0 p q r s * (rho p q * g r s)) + S4 fun p q r s => GM 0 p q r s * (rho p q * rho r s)
  --> b : 0 ≤ ((S4 fun p q r s => GM 1 p q r s * (3 * (δ q s * g p r))) - S4 fun p q r s => GM 1 p q r s * (2 * G p s r q)) - S4 fun p q r s => GM 1 p q r s * G p s q r
  --> c : 0 ≤ ((((((S4 fun p q r s => GM 2 p q r s * (4 * (δ p r * δ q s))) - S4 fun p q r s => GM 2 p q r s * (2 * (δ p s * δ q r))) - S4 fun p q r s => GM 2 p q r s * (2 * (δ p r * g s q))) - S4 fun p q r s => GM 2 p q r s * (2 * (δ q s * g r p))) + S4 fun p q r s => GM 2 p q r s * (δ p s * g r q)) + S4 fun p q r s => GM 2 p q r s * (δ q r * g s p)) + S4 fun p q r s => GM 2 p q r s * G r s p q
  rw [e1,e5,f1] at a; rw [e2,e3,f2] at b; rw [e4,f3,f4,f5,f6] at c
  --> a : 0 ≤ ((((S4 fun p q r s => GM 0 p r q s * (δ r s * g p q)) + S4 fun p q r s => GM 0 p r s q * G p q r s) - …) - S4 fun p q r s => GM 0 r s p q * (rho r s * g p q)) + …
  --> b : 0 ≤ ((S4 fun p q r s => GM 1 p r q s * (3 * (δ r s * g p q))) - S4 fun p q r s => GM 1 p s r q * (2 * G p q r s)) - S4 fun p q r s => GM 1 p r s q * G p q r s
  --> c : 0 ≤ ((((… - S4 fun p q r s => GM 2 r q s p * (2 * (δ r s * g p q))) - S4 fun p q r s => GM 2 q r p s * (2 * (δ r s * g p q))) + S4 fun p q r s => GM 2 r q p s * (δ r s * g p q)) + S4 fun p q r s => GM 2 q r s p * (δ r s * g p q)) + S4 fun p q r s => GM 2 r s p q * G p q r s
  simp only [S2,mul_sub,mul_sum] at d
  --> d : 0 ≤ ∑ x ∈ range ML, ∑ x_1 ∈ range ML, (XM x x_1 * (14 * g x x_1) - ∑ i ∈ range ML, XM x x_1 * G x i x_1 i)
  simp only [YY,hY,cY,GR,sum_mul,add_mul,sub_mul]
  simp +contextual only [S4,S2,SpinOrbitals.δ,mul_ite,ite_mul,mul_zero,zero_mul,one_mul,mul_one,sum_ite_irrel,sum_const_zero,sum_ite_eq,if_true,sum_add_distrib,sum_sub_distrib,← sum_div,mul_assoc] at a b c d e6 e7 ⊢
  --> b : 0 ≤ ∑ x ∈ range ML, ∑ q ∈ range ML, ∑ x_1 ∈ range ML, GM 1 x x_1 q x_1 * (3 * g x q) - ∑ x ∈ range ML, ∑ q ∈ range ML, ∑ x_1 ∈ range ML, ∑ x_2 ∈ range ML, GM 1 x x_2 x_1 q * (2 * G x q x_1 x_2) - ∑ x ∈ range ML, ∑ q ∈ range ML, ∑ x_1 ∈ range ML, ∑ x_2 ∈ range ML, GM 1 x x_1 x_2 q * G x q x_1 x_2
  --> d : 0 ≤ ∑ x ∈ range ML, ∑ x_1 ∈ range ML, XM x x_1 * (14 * g x x_1) - ∑ x ∈ range ML, ∑ x_1 ∈ range ML, …
  --> e6 : ∑ x ∈ range ML, ∑ q ∈ range ML, ∑ x_1 ∈ range ML, ∑ x_2 ∈ range ML, GM 0 x q x_1 x_2 * (rho x q * rho x_1 x_2) = ∑ x ∈ range ML, ∑ q ∈ range ML, ∑ x_1 ∈ range ML, ∑ x_2 ∈ range ML, GM 0 x_1 x_2 x q * (rho x_1 x_2 * rho x q)
  --> e7 : ∑ x ∈ range ML, ∑ q ∈ range ML, ∑ x_1 ∈ range ML, ∑ x_2 ∈ range ML, GM 0 x q x_1 x_2 * (rho x q * rho x_1 x_2) = ∑ x ∈ range ML, ∑ q ∈ range ML, ∑ x_1 ∈ range ML, ∑ x_2 ∈ range ML, GM 0 x q x_1 x_2 * (rho x_1 x_2 * rho x q)
  --> ⊢ (long)
  have l (n : ℕ) [n.AtLeastTwo] (f : ℕ → ℝ) : ∑ i ∈ range ML, ofNat(n)*f i = ofNat(n)*∑ i ∈ range ML, f i := (mul_sum ..).symm
  simp only [mul_left_comm (GM _ _ _ _ _) 2,mul_left_comm (GM _ _ _ _ _) 3,mul_left_comm (XM _ _) 14,mul_comm (GM _ _ _ _ _) 2,mul_comm (GM _ _ _ _ _) 4,l] at b c d ⊢
  --> b : 0 ≤ 3 * ∑ i ∈ range ML, ∑ i_1 ∈ range ML, ∑ i_2 ∈ range ML, GM 1 i i_2 i_1 i_2 * g i i_1 - 2 * ∑ i ∈ range ML, ∑ i_1 ∈ range ML, ∑ i_2 ∈ range ML, ∑ i_3 ∈ range ML, GM 1 i i_3 i_2 i_1 * G i i_1 i_2 i_3 - …
  --> d : 0 ≤ 14 * ∑ i ∈ range ML, ∑ i_1 ∈ range ML, XM i i_1 * g i i_1 - …  ⊢ (long)
  linarith only [a,b,c,d,e6,e7,f7]
end
end W
end
end

-- Module Lower
section
noncomputable section
namespace W
open Finset QM Numerics
lemma nC_eq (a) : !₂[nX a 0,nX a 1,nX a 2] = nC a := by ext k; /-> k : Fin 3  ⊢ !₂[nX a 0, nX a 1, nX a 2].ofLp k = (nC a).ofLp k -/ fin_cases k <;> rfl
lemma nuclei_eq : nuclei = nucleiOf 5 nZ nX := by simp [nuclei,nucleiOf,List.range_succ,nZ,nX]
lemma Vn_eq (x : Space) : (nuclei.map fun n => n.1/‖x-n.2‖).sum = Vn x := by simp only [nuclei_eq,sum_nucleiOf,nC_eq,Vn,mul_one_div]
lemma ENN_eq : nuclearRepulsion nuclei = ENN := by rw [nuclei_eq,nuclearRepulsion_nucleiOf]; /-> ⊢ ∑ a ∈ range 5, ∑ b ∈ range a, nZ a * nZ b / √(∑ k ∈ range 3, (nX a k - nX b k) ^ 2) = ENN -/ rfl
lemma pot_le (r : Radial.Facts) (x : Config 15) : (ELO+cY)+∑ i, (gs cv (x i)-Vn (x i))+∑ i, ∑ j ∈ Iio i, WW ![x i,x j] ≤ states.potential x := by
  have A (l) (hl : l ∈ range NL) : ∑ i, lc l*gs (oq l) (x i)-lc l*(15+∑ a ∈ range NU, ∑ b ∈ range NU, oq l a*Real.exp (-la l*((pc a 0-pc b 0)^2+(pc a 1-pc b 1)^2+(pc a 2-pc b 2)^2))*oq l b)/2 ≤ ∑ i, ∑ j ∈ Iio i, lc l*Real.exp (-la l*‖x i-x j‖^2) := by
    have o := (posKernel_gaussian (a := la l) (abs_nonneg _)).onsager x (range NU) (oq l) pC
    --> o : ∑ i, (∑ a ∈ range NU, oq l a * Real.exp (-la l * ‖x i - pC a‖ ^ 2) - Real.exp (-la l * ‖x i - x i‖ ^ 2) / 2) - (∑ a ∈ range NU, ∑ b ∈ range NU, oq l a * Real.exp (-la l * ‖pC a - pC b‖ ^ 2) * oq l b) / 2 ≤ ∑ i, ∑ j < i, Real.exp (-la l * ‖x i - x j‖ ^ 2)
    have e (y) : ∑ a ∈ range NU, oq l a*Real.exp (-la l*‖y-pC a‖^2) = gs (oq l) y := sr fun a ha => by
      --> y : Space;  a : ℕ;  ha : a < NU  ⊢ oq l a * Real.exp (-la l * ‖y - pC a‖ ^ 2) = oq l a * pr a y
      rw [pr_s (by omega)]; /-> ⊢ oq l a * Real.exp (-la l * ‖y - pC a‖ ^ 2) = oq l a * Real.exp (-pa a * ‖y - pC a‖ ^ 2) -/ rcases r.2.2.2.2.1 l (mem_range.1 hl) a ha with h|h <;> simp [h]
    have f (a b) : ‖pC a-pC b‖^2 = (pc a 0-pc b 0)^2+(pc a 1-pc b 1)^2+(pc a 2-pc b 2)^2 := nsq _
    simp only [e] at o; simp only [f,sub_self,norm_zero,zero_pow two_ne_zero,mul_zero,Real.exp_zero,sum_sub_distrib,sum_const,card_univ,Fintype.card_fin,nsmul_eq_mul,Nat.cast_ofNat] at o
    --> o : ∑ x_1, gs (oq l) (x x_1) - 15 * (1 / 2) - (∑ x ∈ range NU, ∑ x_1 ∈ range NU, oq l x * Real.exp (-la l * ((pc x 0 - pc x_1 0) ^ 2 + (pc x 1 - pc x_1 1) ^ 2 + (pc x 2 - pc x_1 2) ^ 2)) * oq l x_1) / 2 ≤ …
    simp only [← mul_sum]; /-> ⊢ lc l * ∑ i, gs (oq l) (x i) - … ≤ lc l * ∑ i, ∑ i_1 < i, Real.exp (-la l * ‖x i - x i_1‖ ^ 2) -/ linarith [mul_le_mul_of_nonneg_left o (show 0 ≤ lc l from abs_nonneg _)]
  have B := sum_le_sum A
  --> B : ∑ i ∈ range NL, (∑ i_1, lc i * gs (oq i) (x i_1) - lc i * (15 + ∑ a ∈ range NU, ∑ b ∈ range NU, oq i a * Real.exp (-la i * ((pc a 0 - pc b 0) ^ 2 + (pc a 1 - pc b 1) ^ 2 + (pc a 2 - pc b 2) ^ 2)) * oq i b) / 2) ≤ ∑ i ∈ range NL, ∑ i_1, ∑ j < i_1, lc i * Real.exp (-la i * ‖x i_1 - x j‖ ^ 2)
  have e (y) : ∑ l ∈ range NL, lc l*gs (oq l) y = gs cv y-kap := by
    simp [gs,cv,add_mul,sum_add_distrib,NUp,mul_sum,sum_mul,mul_assoc]; /-> ⊢ ∑ l ∈ range NL, ∑ i ∈ range NU, lc l * (oq l i * pr i y) = ∑ x ∈ range NU, ∑ x_1 ∈ range NL, lc x_1 * (oq x_1 x * pr x y) -/ exact sum_comm
  rw [sum_sub_distrib,← EO] at B; simp only [sum_comm (s := range NL),e] at B
  --> B : ∑ x_1, (gs cv (x x_1) - kap) - EO ≤ ∑ x_1, ∑ y < x_1, ∑ x_2 ∈ range NL, lc x_2 * Real.exp (-la x_2 * ‖x x_1 - x y‖ ^ 2)
  have c : ∑ i : Fin 15, ∑ j ∈ Iio i, shf = 105*shf := by simp [Fin.sum_univ_succ]; ring
  change _ ≤ coulomb nuclei x+nuclearRepulsion nuclei
  --> ⊢ … ≤ coulomb nuclei x + nuclearRepulsion nuclei
  simp only [coulomb,Vn_eq,ENN_eq,ELO,WW,wl,Matrix.cons_val,sum_sub_distrib,sum_add_distrib,c] at B ⊢
  --> B : ∑ x_1, gs cv (x x_1) - ∑ x, kap - EO ≤ …
  --> ⊢ ENN - EO - 15 * kap - 105 * shf - cY + cY + (∑ x_1, gs cv (x x_1) - ∑ x_1, Vn (x x_1)) + (∑ x_1, ∑ x_2 < x_1, 1 / ‖x x_1 - x x_2‖ + 105 * shf - ∑ x_1, ∑ x_2 < x_1, ∑ l ∈ range NL, lc l * Real.exp (-la l * ‖x x_1 - x x_2‖ ^ 2)) ≤ ∑ x_1, ∑ j < x_1, 1 / ‖x x_1 - x j‖ - ∑ x_1, Vn (x x_1) + ENN
  simp only [sum_const,card_univ,Fintype.card_fin,nsmul_eq_mul,Nat.cast_ofNat] at B; /-> B : ∑ x_1, gs cv (x x_1) - 15 * kap - EO ≤ … -/ linarith
lemma lower (h : Ints.Facts) (k : Orbs.Facts) (cf : Cover.Facts) (r : Radial.Facts) (o : OneBody.Facts) (t : TwoBody.Facts) {ψ} (s : states.IsState ψ) : ELO ≤ states.energy ψ := by
  have T : Test ψ := ⟨s.1,s.2.1⟩
  have P : Pauli 9 ψ := s.2.2.1.1
  have R := T.rapid
  --> R : Rapid ψ
  obtain ⟨-,-,-,p1,p2,p3,-⟩ := id t
  --> p1 : psd ML fun p q => XM p q;  p2 : psd ML fun p q => he p q - hY p q
  --> p3 : psd (2 * ML) fun p q => ↑(if p = q then 1 else 0) - if p % 2 = q % 2 then ∑ a ∈ range nL, ∑ b ∈ range nL, CmL (p / 2) a * SL a b * CmL (q / 2) b else 0
  obtain ⟨m,m1,m2⟩ := exists_spinOrbitals (n := 2*ML) (·%2) (f := fun p => fL (p/2)) (by omega) P R s.2.2.2 (fun _ _ => (tfL _).rapid) (by simpa [SpinOrbitals.δ,ovL] using p3)
  --> m : SpinOrbitals (fun x => x % 2) (spinCount 15 9)
  --> m1 : ∀ p < 2 * ML, ∀ q < 2 * ML, p % 2 = q % 2 → m.γ p q = spinRdm₁ 9 ψ (p % 2) (fL (p / 2)) (fL (q / 2))
  --> m2 : ∀ p < 2 * ML, ∀ q < 2 * ML, ∀ r < 2 * ML, ∀ s < 2 * ML, p % 2 = r % 2 → q % 2 = s % 2 → m.Γ p q r s = spinRdm₂ 9 ψ (p % 2) (q % 2) (fL (p / 2)) (fL (q / 2)) (fL (r / 2)) (fL (s / 2))
  have d (p) {x : ℕ} (hx : x < 2) : (2*p+x)/2 = p ∧ (2*p+x)%2 = x := by omega
  have wv : Weight fun x => gs cv x-Vn x := by fun_prop
  have A : S2 (fun p q => he p q*g1 m p q) ≤ ∑ i, ((∫ x, gradSqOf i ψ x)/2+∫ x, (gs cv (x i)-Vn (x i))*ψ x^2) := by
    rw [sum_by_spin 9]; simp only [S2,g1,mul_sum,sum_comm (s := range ML) (t := range 2)]
    --> ⊢ ∑ y ∈ range 2, ∑ x ∈ range ML, ∑ x_1 ∈ range ML, he x x_1 * m.γ (2 * x + y) (2 * x_1 + y) ≤ ∑ s ∈ range 2, ∑ i with spin 9 i = s, …
    refine sum_le_sum fun x hx => le_of_eq_of_le ?_ (lift_spin (t := range ML) (M := fun p q => -he p q) (f := fL) (e := 0) x (by omega) T wv (fun _ _ => (tfL _).rapid) fun u hu => ?_)
    --> x : ℕ;  hx : x ∈ range 2
    --> ⊢ ∑ x_1 ∈ range ML, ∑ x_2 ∈ range ML, he x_1 x_2 * m.γ (2 * x_1 + x) (2 * x_2 + x) = (↑(spinCount 15 9 x) * 0 * ∫ (x : Config 15), ψ x ^ 2) - ∑ a ∈ range ML, ∑ b ∈ range ML, -he a b * spinRdm₁ 9 ψ x (fL a) (fL b)
    · rw [mem_range] at hx; simp only [mul_zero,zero_mul,neg_mul,sum_neg_distrib,zero_sub,neg_neg]
      --> hx : x < 2  ⊢ … = ∑ x_1 ∈ range ML, ∑ x_2 ∈ range ML, he x_1 x_2 * spinRdm₁ 9 ψ x (fL x_1) (fL x_2)
      refine S2c fun p _ q _ => ?_; rw [m1 _ (by omega) _ (by omega) (by simp)]; /-> p : ℕ;  x✝¹ : p < ML;  q : ℕ;  x✝ : q < ML  ⊢ he p q * spinRdm₁ 9 ψ ((2 * p + x) % 2) (fL ((2 * p + x) / 2)) (fL ((2 * q + x) / 2)) = he p q * spinRdm₁ 9 ψ x (fL p) (fL q) -/ simp only [d _ hx]
    --> x : ℕ;  hx : x ∈ range 2;  u : Space → ℝ;  hu : Test u
    --> ⊢ 0 * ∫ (y : Space), u y ^ 2 ≤ form₁ (fun x => gs cv x - Vn x) u u + ∑ a ∈ range ML, ∑ b ∈ range ML, -he a b * ((∫ (y : Space), fL a y * u y) * ∫ (y : Space), fL b y * u y)
    · have := one_body h cf r o hu.trial
      --> this : (qf ML he fun p => ip (fL p) u) ≤ KK u u / 2 + ∫ (x : Space), (gs cv x - Vn x) * u x ^ 2
      rw [form₁_self wv hu.trial,KK_self hu.trial]
      --> ⊢ 0 * ∫ (y : Space), u y ^ 2 ≤ (KK u u / 2 + ∫ (x : Space), (gs cv x - Vn x) * u x ^ 2) + …
      simp only [qf,mul_comm (ip _ _) (he _ _),mul_assoc] at this
      --> this : ∑ x ∈ range ML, ∑ x_1 ∈ range ML, he x x_1 * (ip (fL x) u * ip (fL x_1) u) ≤ …
      simp only [ip] at this; simp only [neg_mul,sum_neg_distrib]; /-> this : ∑ x ∈ range ML, ∑ x_1 ∈ range ML, he x x_1 * ((∫ (x_2 : Space), fL x x_2 * u x_2) * ∫ (x : Space), fL x_1 x * u x) ≤ …  ⊢ 0 * ∫ (y : Space), u y ^ 2 ≤ … + -∑ x ∈ range ML, ∑ x_1 ∈ range ML, he x x_1 * ((∫ (y : Space), fL x y * u y) * ∫ (y : Space), fL x_1 y * u y) -/ linarith
  have B : S4 (fun p q r s => ZZ p q r s*g2 m p q r s) ≤ ∑ i, ∑ j ∈ Iio i, ((∫ x, WW ![x i,x j]*ψ x^2)+∫ x, WW ![x j,x i]*ψ x^2) := by
    rw [sum_pairs_by_spin 9 fun i j => ∫ x, WW ![x i,x j]*ψ x^2]; simp only [S4,S2p,g2,mul_sum,sum_comm (s := PP) (t := range 2)]
    --> ⊢ ∑ x ∈ range 2, ∑ y ∈ range 2, ∑ x_1 ∈ PP, ∑ x_2 ∈ PP, ZZ x_1.1 x_1.2 x_2.1 x_2.2 * m.Γ (2 * x_1.1 + x) (2 * x_1.2 + y) (2 * x_2.1 + x) (2 * x_2.2 + y) ≤ ∑ s ∈ range 2, ∑ t ∈ range 2, ∑ i with spin 9 i = s, ∑ j with spin 9 j = t ∧ j ≠ i, ∫ (x : Fin 15 → Space), WW ![x i, x j] * ψ x ^ 2
    refine sum_le_sum fun x hx => sum_le_sum fun y hy => le_of_eq_of_le ?_ (lift_pairs (I := PP) (M := fun a b => ZZ a.1 a.2 b.1 b.2) (f := fun a => fL a.1) (g := fun a => fL a.2) x y P T wWW (fun _ _ => ⟨(tfL _).rapid,(tfL _).rapid⟩) fun u hu _ => by simpa only [S4,S2p] using bazley h k r t hu.rapid)
    --> x : ℕ;  hx : x ∈ range 2;  y : ℕ;  hy : y ∈ range 2
    --> ⊢ … = ∑ a ∈ PP, ∑ b ∈ PP, ZZ a.1 a.2 b.1 b.2 * spinRdm₂ 9 ψ x y (fL a.1) (fL a.2) (fL b.1) (fL b.2)
    refine sc1 fun a ha => sc1 fun b hb => ?_
    --> a : ℕ × ℕ;  ha : a ∈ PP;  b : ℕ × ℕ;  hb : b ∈ PP
    --> ⊢ ZZ a.1 a.2 b.1 b.2 * m.Γ (2 * a.1 + x) (2 * a.2 + y) (2 * b.1 + x) (2 * b.2 + y) = …
    simp only [PP,mem_product,mem_range] at ha hb hx hy
    --> ha : a.1 < ML ∧ a.2 < ML;  hb : b.1 < ML ∧ b.2 < ML;  hx : x < 2;  hy : y < 2
    rw [m2 _ (by omega) _ (by omega) _ (by omega) _ (by omega) (by simp) (by simp)]; /-> ⊢ ZZ a.1 a.2 b.1 b.2 * spinRdm₂ 9 ψ ((2 * a.1 + x) % 2) ((2 * a.2 + y) % 2) (fL ((2 * a.1 + x) / 2)) (fL ((2 * a.2 + y) / 2)) (fL ((2 * b.1 + x) / 2)) (fL ((2 * b.2 + y) / 2)) = … -/ simp only [d _ hx,d _ hy]
  have sy : ∑ i, ∑ j ∈ Iio i, ∫ x, WW ![x j,x i]*ψ x^2 = ∑ i, ∑ j ∈ Iio i, ∫ x, WW ![x i,x j]*ψ x^2 :=
    sc1 fun i _ => sc1 fun j _ => congrArg _ (funext fun x => by simp [WW,norm_sub_rev (x i)])
  have C : 0 ≤ S2 fun p q => (he p q-hY p q)*g1 m p q := by
    simp only [S2,g1,mul_sum,sum_comm (s := range ML) (t := range 2)]
    --> ⊢ 0 ≤ ∑ y ∈ range 2, ∑ x ∈ range ML, ∑ x_1 ∈ range ML, (he x x_1 - hY x x_1) * m.γ (2 * x + y) (2 * x_1 + y)
    exact sum_nonneg fun x _ => Fock.sum_inner_nonneg p2 fun p => m.a (2*p+x) m.Ψ
  have D := sos m p1
  --> D : 0 ≤ ((S4 fun p q r s => ZZ p q r s * g2 m p q r s) / 2 + S2 fun p q => hY p q * g1 m p q) + cY
  have i1 (i) : Integrable fun x => (gs cv (x i)-Vn (x i))*ψ x^2 := ((wv.comp (A := fun x : Config 15 => x i) (by fun_prop)).mul_rapid (R.pow 2)).integrable
  have i2 (i j) (l : j ∈ Iio i) : Integrable fun x => WW ![x i,x j]*ψ x^2 := by
    have := (mem_Iio.1 l).ne'
    --> this : i ≠ j
    have on : Onto fun x : Config 15 => ![x i,x j] := by
      convert Onto.clm (ContinuousLinearMap.pi fun k : Fin 2 => ContinuousLinearMap.proj (R := ℝ) (φ := fun _ : Fin 15 => Space) (![i,j] k)) (fun y => ⟨fun k => if k = i then y 0 else y 1,funext fun k => by fin_cases k <;> simp [this.symm]⟩) using 1
      --> ⊢ (fun x => ![x i, x j]) = ⇑(ContinuousLinearMap.pi fun k => ContinuousLinearMap.proj (![i, j] k))
      funext x k; /-> x : Config 15;  k : Fin (Nat.succ 0).succ  ⊢ ![x i, x j] k = (ContinuousLinearMap.pi fun k => ContinuousLinearMap.proj (![i, j] k)) x k -/ fin_cases k <;> rfl
    exact ((wWW.comp on).mul_rapid (R.pow 2)).integrable
  have wp : Weight states.potential := Weight.molecule 9 nuclei
  have j0 := (R.pow 2).integrable.const_mul (ELO+cY)
  --> j0 : Integrable (fun x => (ELO + cY) * ψ x ^ 2) volume
  have j1 := integrable_finsetSum univ fun i _ => i1 i
  --> j1 : Integrable (fun a => ∑ i, (gs cv (a i) - Vn (a i)) * ψ a ^ 2) volume
  have j2 (i) := integrable_finsetSum _ (i2 i)
  --> j2 : ∀ (i : Fin 15), Integrable (fun a => ∑ i_1 < i, WW ![a i, a i_1] * ψ a ^ 2) volume
  have j3 := integrable_finsetSum univ fun i _ => j2 i
  --> j3 : Integrable (fun a => ∑ i, ∑ i_1 < i, WW ![a i, a i_1] * ψ a ^ 2) volume
  have E := integral_mono ((j0.fun_add j1).fun_add j3) (wp.mul_rapid (R.pow 2)).integrable fun x => by
    --> x : Fin 15 → Space
    --> ⊢ (ELO + cY) * ψ x ^ 2 + ∑ i, (gs cv (x i) - Vn (x i)) * ψ x ^ 2 + ∑ i, ∑ i_1 < i, WW ![x i, x i_1] * ψ x ^ 2 ≤ states.potential x * ψ x ^ 2
    simp only [← sum_mul,← add_mul]; /-> ⊢ (ELO + cY + ∑ i, (gs cv (x i) - Vn (x i)) + ∑ i, ∑ i_1 < i, WW ![x i, x i_1]) * ψ x ^ 2 ≤ states.potential x * ψ x ^ 2 -/ exact mul_le_mul_of_nonneg_right (pot_le r x) (sq_nonneg _)
  --> E : ∫ (x : Fin 15 → Space), (ELO + cY) * ψ x ^ 2 + ∑ i, (gs cv (x i) - Vn (x i)) * ψ x ^ 2 + ∑ i, ∑ i_1 < i, WW ![x i, x i_1] * ψ x ^ 2 ≤ ∫ (x : Fin 15 → Space), states.potential x * ψ x ^ 2
  rw [integral_add (j0.fun_add j1) j3,integral_add j0 j1,integral_const_mul,s.2.2.2,integral_finsetSum _ fun i _ => i1 i,integral_finsetSum _ fun i _ => j2 i] at E
  --> E : ((ELO + cY) * 1 + ∑ i, ∫ (a : Fin 15 → Space), (gs cv (a i) - Vn (a i)) * ψ a ^ 2) + ∑ i, ∫ (a : Fin 15 → Space), ∑ i_1 < i, WW ![a i, a i_1] * ψ a ^ 2 ≤ …
  simp only [integral_finsetSum _ (i2 _)] at E
  --> E : … + ∑ x, ∑ i < x, ∫ (a : Fin 15 → Space), WW ![a x, a i] * ψ a ^ 2 ≤ …
  rw [energy_eq wp T.trial]; simp only [show ∀ i, states.mass i = 1 from fun _ => rfl,mul_one]
  --> ⊢ ELO ≤ ∑ x, (∫ (x_1 : Config 15), gradSqOf x ψ x_1) / 2 + ∫ (x : Fin 15 → Space), states.potential x * ψ x ^ 2
  simp only [sum_add_distrib] at A B; simp only [S2,sub_mul,sum_sub_distrib] at C; unfold S2 at A D; linarith
end W
end
end

-- Module CIa
section
noncomputable section
namespace W
open Finset QM Numerics
open CI
lemma dk {n M} {a e : Fin n → ℕ} (l : ∀ i, a i < M) (ha : StrictMono a) (he : StrictMono e) : dot M (ket a) (ket e) = if a = e then 1 else 0 := by
  rw [dot_ket l]; split_ifs with h
  --> h : a = e  ⊢ (agree a e).det = 1
  · subst h; convert Matrix.det_one (n := Fin n) (R := ℝ); ext i j; /-> he : StrictMono a;  i j : Fin n  ⊢ agree a a i j = 1 i j -/ simp [agree,ha.injective.eq_iff,Matrix.one_apply]
  --> h : ¬a = e  ⊢ (agree a e).det = 0
  contrapose! h; refine (ha.range_inj he).1 (Set.Subset.antisymm ?_ ?_) <;> rintro _ ⟨i,rfl⟩ <;> by_contra c <;> apply h
  --> h : (agree a e).det ≠ 0;  i : Fin n;  c : a i ∉ Set.range e
  · exact Matrix.det_eq_zero_of_row_eq_zero i fun j => if_neg fun k => c ⟨j,k.symm⟩
  --> h : (agree a e).det ≠ 0;  i : Fin n;  c : e i ∉ Set.range a
  · exact Matrix.det_eq_zero_of_column_eq_zero i fun j => if_neg fun k => c ⟨j,k⟩
lemma sak {n M} {a : Fin (n+1) → ℕ} (l : ∀ i, a i < M) (F : ℕ → Vec → ℝ) (h : ∀ p, IsLinearMap ℝ (F p)) :
    ∑ p ∈ range M, F p (ann p (ket a)) = ∑ i : Fin (n+1), (-1)^i.val*F (a i) (ket (a ∘ i.succAbove)) := by
  change ∑ p ∈ range M, (h p).mk' _ _ = _
  --> ⊢ ∑ p ∈ range M, (IsLinearMap.mk' (F p) ⋯) ((ann p) (ket a)) = ∑ i, (-1) ^ ↑i * F (a i) (ket (a ∘ i.succAbove))
  simp only [ann_ket,map_sum,apply_ite,map_zero,map_smul]; rw [sum_comm]; /-> ⊢ (∑ y, ∑ x ∈ range M, if x = a y then (-1) ^ ↑y • (IsLinearMap.mk' (F x) ⋯) (ket (a ∘ y.succAbove)) else 0) = … -/ simp [l]
lemma sak2 {n M} {a e : Fin (n+1) → ℕ} (l : ∀ i, a i < M) (m : ∀ i, e i < M) (F : ℕ → ℕ → Vec → Vec → ℝ) (h : ∀ p q u, IsLinearMap ℝ (F p q u)) (g : ∀ p q u, IsLinearMap ℝ (F p q · u)) :
    ∑ p ∈ range M, ∑ q ∈ range M, F p q (ann p (ket a)) (ann q (ket e)) = ∑ i : Fin (n+1), ∑ k : Fin (n+1), (-1)^(i.val+k)*F (a i) (e k) (ket (a ∘ i.succAbove)) (ket (e ∘ k.succAbove)) := by
  rw [sr fun p _ => sak m (fun q => F p q _) fun q => h _ _ _,sum_comm]; conv_rhs => rw [sum_comm]
  --> ⊢ ∑ y, ∑ x ∈ range M, (-1) ^ ↑y * F x (e y) ((ann x) (ket a)) (ket (e ∘ y.succAbove)) = ∑ y, ∑ x, (-1) ^ (↑x + ↑y) * F (a x) (e y) (ket (a ∘ x.succAbove)) (ket (e ∘ y.succAbove))
  refine sc1 fun k _ => ?_
  --> k : Fin (n + 1);  x✝ : k ∈ univ
  --> ⊢ ∑ x ∈ range M, (-1) ^ ↑k * F x (e k) ((ann x) (ket a)) (ket (e ∘ k.succAbove)) = ∑ x, (-1) ^ (↑x + ↑k) * F (a x) (e k) (ket (a ∘ x.succAbove)) (ket (e ∘ k.succAbove))
  rw [← mul_sum,sak l (fun p u => F p (e k) u _) fun p => g _ _ _,mul_sum]; /-> ⊢ ∑ i, (-1) ^ ↑k * ((-1) ^ ↑i * F (a i) (e k) (ket (a ∘ i.succAbove)) (ket (e ∘ k.succAbove))) = … -/ exact sc1 fun _ _ => by ring
def op1 (M) (w : ℕ → ℕ → ℝ) (u v : Vec) := ∑ p ∈ range M, ∑ q ∈ range M, w p q*dot M (ann p u) (ann q v)
def op2 (M) (w : ℕ → ℕ → ℕ → ℕ → ℝ) (u v : Vec) := ∑ p ∈ range M, ∑ q ∈ range M, op1 M (w p q) (ann p u) (ann q v)
lemma op1k {n M} {a e : Fin (n+1) → ℕ} (l : ∀ i, a i < M) (m : ∀ i, e i < M) (ha : StrictMono a) (he : StrictMono e) (w) :
    op1 M w (ket a) (ket e) = ∑ i : Fin (n+1), ∑ k : Fin (n+1), if a ∘ i.succAbove = e ∘ k.succAbove then (-1)^(i.val+k)*w (a i) (e k) else 0 := by
  rw [op1,sak2 l m (fun p q u v => w p q*dot M u v)]
  --> ⊢ ∑ i, ∑ k, (-1) ^ (↑i + ↑k) * (w (a i) (e k) * ((dot M) (ket (a ∘ i.succAbove))) (ket (e ∘ k.succAbove))) = …
  · refine sc1 fun i _ => sc1 fun k _ => ?_
    --> i : Fin (n + 1);  x✝¹ : i ∈ univ;  k : Fin (n + 1);  x✝ : k ∈ univ
    --> ⊢ (-1) ^ (↑i + ↑k) * (w (a i) (e k) * ((dot M) (ket (a ∘ i.succAbove))) (ket (e ∘ k.succAbove))) = if a ∘ i.succAbove = e ∘ k.succAbove then (-1) ^ (↑i + ↑k) * w (a i) (e k) else 0
    rw [dk (a := a ∘ _) (fun _ => l _) (ha.comp i.strictMono_succAbove) (he.comp k.strictMono_succAbove)]; /-> ⊢ (-1) ^ (↑i + ↑k) * (w (a i) (e k) * if a ∘ i.succAbove = e ∘ k.succAbove then 1 else 0) = … -/ simp
  --> ⊢ ∀ (p q : ℕ) (u : Vec), IsLinearMap ℝ fun v => w p q * ((dot M) u) v
  all_goals intros; constructor <;> intros <;> simp <;> ring
lemma op2k {n M} {a e : Fin (n+2) → ℕ} (l : ∀ i, a i < M) (m : ∀ i, e i < M) (ha : StrictMono a) (he : StrictMono e) (w) :
    op2 M w (ket a) (ket e) = ∑ i : Fin (n+2), ∑ j : Fin (n+1), ∑ k : Fin (n+2), ∑ l : Fin (n+1), if (a ∘ i.succAbove) ∘ j.succAbove = (e ∘ k.succAbove) ∘ l.succAbove then (-1)^(i.val+j+k+l)*w (a i) (e k) (a (i.succAbove j)) (e (k.succAbove l)) else 0 := by
  rw [op2,sak2 l m (fun p q => op1 M (w p q))]
  --> ⊢ ∑ i, ∑ k, (-1) ^ (↑i + ↑k) * op1 M (w (a i) (e k)) (ket (a ∘ i.succAbove)) (ket (e ∘ k.succAbove)) = …
  · refine sc1 fun i _ => Eq.trans (sc1 fun k _ => ?_) sum_comm
    --> i : Fin (n + 1 + 1);  x✝¹ : i ∈ univ;  k : Fin (n + 1 + 1);  x✝ : k ∈ univ
    --> ⊢ … = ∑ y, ∑ l, if (a ∘ i.succAbove) ∘ y.succAbove = (e ∘ k.succAbove) ∘ l.succAbove then (-1) ^ (↑i + ↑y + ↑k + ↑l) * w (a i) (e k) (a (i.succAbove y)) (e (k.succAbove l)) else 0
    rw [op1k (a := a ∘ _) (e := e ∘ _) (fun _ => l _) (fun _ => m _) (ha.comp i.strictMono_succAbove) (he.comp k.strictMono_succAbove)]
    --> ⊢ ((-1) ^ (↑i + ↑k) * ∑ i_1, ∑ k_1, if (a ∘ i.succAbove) ∘ i_1.succAbove = (e ∘ k.succAbove) ∘ k_1.succAbove then (-1) ^ (↑i_1 + ↑k_1) * w (a i) (e k) ((a ∘ i.succAbove) i_1) ((e ∘ k.succAbove) k_1) else 0) = …
    simp only [mul_sum]; refine sc1 fun _ _ => sc1 fun _ _ => ?_
    --> x✝³ : Fin (n + 1);  x✝² : x✝³ ∈ univ;  x✝¹ : Fin (n + 1);  x✝ : x✝¹ ∈ univ
    --> ⊢ ((-1) ^ (↑i + ↑k) * if (a ∘ i.succAbove) ∘ x✝³.succAbove = (e ∘ k.succAbove) ∘ x✝¹.succAbove then (-1) ^ (↑x✝³ + ↑x✝¹) * w (a i) (e k) ((a ∘ i.succAbove) x✝³) ((e ∘ k.succAbove) x✝¹) else 0) = if (a ∘ i.succAbove) ∘ x✝³.succAbove = (e ∘ k.succAbove) ∘ x✝¹.succAbove then (-1) ^ (↑i + ↑x✝³ + ↑k + ↑x✝¹) * w (a i) (e k) (a (i.succAbove x✝³)) (e (k.succAbove x✝¹)) else 0
    split_ifs; simp only [Function.comp]; ring; /-> h✝ : ¬(a ∘ i.succAbove) ∘ x✝³.succAbove = (e ∘ k.succAbove) ∘ x✝¹.succAbove  ⊢ (-1) ^ (↑i + ↑k) * 0 = 0 -/ simp
  --> ⊢ ∀ (p q : ℕ) (u : Vec), IsLinearMap ℝ (op1 M (w p q) u)
  all_goals intros; constructor <;> intros <;> simp [op1,mul_add,sum_add_distrib,mul_sum,mul_left_comm]
def Sp (m : ℕ) : Module.End ℝ Vec := ∑ p ∈ range m, cre p*ann (m+p)
lemma Sp_dot (m u v) : dot (2*m) (Sp m u) (Sp m v) = op1 (2*m) (fun p q => if p = q ∧ m ≤ p then 1 else 0) u v+op2 (2*m) (fun p q r s => if p = m+s ∧ q = m+r then -1 else 0) u v := by
  have a (p) (hp : p < m) (q) (hq : q < m) (u v) : dot (2*m) (cre p u) (cre q v) = (if p = q then dot (2*m) u v else 0)-dot (2*m) (ann q u) (ann p v) := by
    rw [dot_cre (by omega),ann_cre,map_sub,dot_comm u (cre _ _),dot_cre (by omega),dot_comm (ann p v)]; /-> ⊢ ((dot (2 * m)) u) (if p = q then v else 0) - … = (if p = q then ((dot (2 * m)) u) v else 0) - ((dot (2 * m)) ((ann q) u)) ((ann p) v) -/ split_ifs <;> simp
  have z (p) (hp : p ∈ range m) : (∀ s, ¬p = m+s) ∧ ¬m ≤ p ∧ p ∈ range (2*m) := by rw [mem_range] at hp ⊢; /-> hp : p < m  ⊢ (∀ (s : ℕ), ¬p = m + s) ∧ ¬m ≤ p ∧ p < 2 * m -/ exact ⟨fun _ => by omega,by omega⟩
  have sp (f : ℕ → ℝ) (h : ∀ p ∈ range m, f p = 0) : ∑ p ∈ range (2*m), f p = ∑ p ∈ range m, f (m+p) := by rw [two_mul,sum_range_add,sum_eq_zero h,zero_add]
  rw [op1,op2]; simp only [← sum_add_distrib]; rw [sp]
  swap; intro p h; /-> p : ℕ;  h : p ∈ range m  ⊢ ∑ x ∈ range (2 * m), ((if p = x ∧ m ≤ p then 1 else 0) * ((dot (2 * m)) ((ann p) u)) ((ann x) v) + op1 (2 * m) (fun r s => if p = m + s ∧ x = m + r then -1 else 0) ((ann p) u) ((ann x) v)) = 0 -/ simp [op1,(z p h).1,(z p h).2.1]
  --> ⊢ … = ∑ p ∈ range m, ∑ x ∈ range (2 * m), ((if m + p = x ∧ m ≤ m + p then 1 else 0) * ((dot (2 * m)) ((ann (m + p)) u)) ((ann x) v) + op1 (2 * m) (fun r s => if m + p = m + s ∧ x = m + r then -1 else 0) ((ann (m + p)) u) ((ann x) v))
  rw [Sp,LinearMap.sum_apply,map_sum,LinearMap.sum_apply]; refine sr fun p hp => ?_
  --> p : ℕ;  hp : p < m
  --> ⊢ ((dot (2 * m)) ((cre p * ann (m + p)) u)) ((∑ p ∈ range m, cre p * ann (m + p)) v) = …
  rw [sp]; swap; intro q h; /-> q : ℕ;  h : q ∈ range m  ⊢ (if m + p = q ∧ m ≤ m + p then 1 else 0) * ((dot (2 * m)) ((ann (m + p)) u)) ((ann q) v) + op1 (2 * m) (fun r s => if m + p = m + s ∧ q = m + r then -1 else 0) ((ann (m + p)) u) ((ann q) v) = 0 -/ simp [op1,(z q h).1,Ne.symm ((z q h).1 p)]
  --> ⊢ … = ∑ p_1 ∈ range m, ((if m + p = m + p_1 ∧ m ≤ m + p then 1 else 0) * ((dot (2 * m)) ((ann (m + p)) u)) ((ann (m + p_1)) v) + op1 (2 * m) (fun r s => if m + p = m + s ∧ m + p_1 = m + r then -1 else 0) ((ann (m + p)) u) ((ann (m + p_1)) v))
  rw [LinearMap.sum_apply,map_sum]; refine sr fun q hq => ?_
  --> q : ℕ;  hq : q < m
  --> ⊢ … ((cre q * ann (m + q)) v) = (if m + p = m + q ∧ m ≤ m + p then 1 else 0) * ((dot (2 * m)) ((ann (m + p)) u)) ((ann (m + q)) v) + op1 (2 * m) (fun r s => if m + p = m + s ∧ m + q = m + r then -1 else 0) ((ann (m + p)) u) ((ann (m + q)) v)
  simp [a p hp q hq,op1,ite_and,show p < 2*m by omega,show q < 2*m by omega,sub_eq_add_neg]
lemma Sp_ket {n m} {a : Fin n → ℕ} (l : ∀ i, a i < 2*m) : Sp m (ket a) = ∑ i, if m ≤ a i then ket (Function.update a i (a i-m)) else 0 := by
  simp only [Sp,LinearMap.sum_apply,Module.End.mul_apply,cre_ann_ket]; rw [sum_comm]; refine sum_congr rfl fun i _ => ?_
  --> i : Fin n;  x✝ : i ∈ univ
  --> ⊢ (∑ x ∈ range m, if m + x = a i then ket (Function.update a i x) else 0) = …
  have := l i; split_ifs with h
  --> this : a i < 2 * m;  h : m ≤ a i
  --> ⊢ (∑ x ∈ range m, if m + x = a i then ket (Function.update a i x) else 0) = ket (Function.update a i (a i - m))
  · rw [sum_eq_single_of_mem (a i-m) (by simp; omega) fun _ _ _ => if_neg (by omega),if_pos (by omega)]
  --> this : a i < 2 * m;  h : ¬m ≤ a i
  --> ⊢ (∑ x ∈ range m, if m + x = a i then ket (Function.update a i x) else 0) = 0
  · exact sum_eq_zero fun _ _ => if_neg (by omega)
lemma detrep (M) {n} (f : Fin n → ℕ → ℝ) : ∃ u, ∀ a : Fin n → ℕ, (∀ i, a i < M) → dot M u (ket a) = (Matrix.of fun i k => f i (a k)).det := …  -- left out, as it's proved elsewhere
lemma rowcol {n} (A B : Matrix (Fin n) (Fin n) ℝ) : ∑ k, (A.updateCol k fun i => B i k).det = ∑ i, (A.updateRow i (B i)).det := by
  simp only [← Matrix.cramer_apply,← Matrix.cramer_transpose_apply,Matrix.cramer_eq_adjugate_mulVec,← Matrix.adjugate_transpose,Matrix.mulVec,dotProduct]; exact sum_comm
def DM {n} (m : ℕ) (σ : Fin n → ℕ) (f : Fin n → ℕ → ℝ) (a : Fin n → ℕ) := Matrix.of fun i k => if σ i = a k/m then f i (a k%m) else 0
lemma raise {n} (m) (σ : Fin n → ℕ) (f) : ∃ u, ∀ a : Fin n → ℕ, (∀ i, a i < 2*m) → dot (2*m) u (Sp m (ket a)) = ∑ i, if σ i = 0 then (DM m (Function.update σ i 1) f a).det else 0 := by
  obtain ⟨u,h⟩ := detrep (2*m) fun i p => if σ i = p/m then f i (p%m) else 0
  --> u : Vec
  --> h : ∀ (a : Fin n → ℕ), (∀ (i : Fin n), a i < 2 * m) → ((dot (2 * m)) u) (ket a) = (Matrix.of fun i k => if σ i = a k / m then f i (a k % m) else 0).det
  refine ⟨u,fun a l => ?_⟩; rw [Sp_ket l,map_sum]
  --> a : Fin n → ℕ;  l : ∀ (i : Fin n), a i < 2 * m
  --> ⊢ ∑ x, ((dot (2 * m)) u) (if m ≤ a x then ket (Function.update a x (a x - m)) else 0) = …
  refine Eq.trans (sc1 fun k _ => ?_) ((rowcol (DM m σ f a) (.of fun i k => if σ i = 0 ∧ 1 = a k/m then f i (a k%m) else 0)).trans (sc1 fun i _ => ?_))
  --> k : Fin n;  x✝ : k ∈ univ
  --> ⊢ ((dot (2 * m)) u) (if m ≤ a k then ket (Function.update a k (a k - m)) else 0) = ((DM m σ f a).updateCol k fun i => Matrix.of (fun i k => if σ i = 0 ∧ 1 = a k / m then f i (a k % m) else 0) i k).det
  · have := l k; split_ifs with c
    --> this : a k < 2 * m;  c : m ≤ a k  ⊢ ((dot (2 * m)) u) (ket (Function.update a k (a k - m))) = …
    · rw [h _ fun i => by have := l i; rw [Function.update_apply]; split_ifs <;> omega]; congr 1; ext i j
      --> i j : Fin n
      --> ⊢ Matrix.of (fun i k_1 => if σ i = Function.update a k (a k - m) k_1 / m then f i (Function.update a k (a k - m) k_1 % m) else 0) i j = (DM m σ f a).updateCol k (fun i => …) i j
      have x : a k/m = 1 := Nat.div_eq_of_lt_le (by omega) (by omega)
      have y : (a k-m)/m = 0 := Nat.div_eq_of_lt (by omega)
      by_cases e : j = k <;> simp [DM,e,x,y,← Nat.mod_eq_sub_mod c]
    --> this : a k < 2 * m;  c : ¬m ≤ a k  ⊢ ((dot (2 * m)) u) 0 = …
    · rw [map_zero,Matrix.det_eq_zero_of_column_eq_zero k]; /-> ⊢ ∀ (i : Fin n), (DM m σ f a).updateCol k (fun i => …) i k = 0 -/ simp [Nat.div_eq_of_lt (not_le.1 c)]
  --> i : Fin n;  x✝ : i ∈ univ
  --> ⊢ ((DM m σ f a).updateRow i (Matrix.of (fun i k => if σ i = 0 ∧ 1 = a k / m then f i (a k % m) else 0) i)).det = …
  · split_ifs with c
    --> c : σ i = 0
    --> ⊢ ((DM m σ f a).updateRow i (Matrix.of (fun i k => if σ i = 0 ∧ 1 = a k / m then f i (a k % m) else 0) i)).det = (DM m (Function.update σ i 1) f a).det
    · congr 1; ext j k; /-> j k : Fin n  ⊢ (DM m σ f a).updateRow i … j k = DM m (Function.update σ i 1) f a j k -/ by_cases e : j = i <;> simp [DM,e,c,Matrix.updateRow_apply]
    --> c : ¬σ i = 0
    --> ⊢ ((DM m σ f a).updateRow i (Matrix.of (fun i k => if σ i = 0 ∧ 1 = a k / m then f i (a k % m) else 0) i)).det = 0
    · apply Matrix.det_eq_zero_of_row_eq_zero i; /-> ⊢ ∀ (j : Fin n), (DM m σ f a).updateRow i … i j = 0 -/ simp [c]
def s9 (i : Fin 15) := if i.val < 9 then 0 else 1
lemma raise9 (m) (f) (j : Fin 15) (hj : 9 ≤ j.val) : ∃ u, ∀ a : Fin 15 → ℕ, (∀ i, a i < 2*m) → (DM m s9 f a).det = dot (2*m) u (Sp m (ket a))+∑ i : Fin 15 with i.val < 9, (DM m s9 (f ∘ Equiv.swap i j) a).det := by
  obtain ⟨u,h⟩ := raise m (Function.update s9 j 0) f
  --> u : Vec
  --> h : ∀ (a : Fin 15 → ℕ), (∀ (i : Fin 15), a i < 2 * m) → ((dot (2 * m)) u) ((Sp m) (ket a)) = ∑ i, if Function.update s9 j 0 i = 0 then (DM m (Function.update (Function.update s9 j 0) i 1) f a).det else 0
  refine ⟨u,fun a l => ?_⟩; rw [h a l,sum_filter,← sum_add_distrib,Fintype.sum_eq_single j]
  --> a : Fin 15 → ℕ;  l : ∀ (i : Fin 15), a i < 2 * m
  --> ⊢ (DM m s9 f a).det = (if Function.update s9 j 0 j = 0 then (DM m (Function.update (Function.update s9 j 0) j 1) f a).det else 0) + if ↑j < 9 then (DM m s9 (f ∘ ⇑(Equiv.swap j j)) a).det else 0
  · rw [Function.update_self,if_pos rfl,if_neg hj.not_gt,add_zero,Function.update_idem,show 1 = s9 j from (if_neg hj.not_gt).symm,Function.update_eq_self]
  --> a : Fin 15 → ℕ;  l : ∀ (i : Fin 15), a i < 2 * m
  --> ⊢ ∀ (x : Fin 15), x ≠ j → ((if Function.update s9 j 0 x = 0 then (DM m (Function.update (Function.update s9 j 0) x 1) f a).det else 0) + if ↑x < 9 then (DM m s9 (f ∘ ⇑(Equiv.swap x j)) a).det else 0) = 0
  intro i n; rw [Function.update_of_ne n]; by_cases c : i.val < 9; swap; /-> i : Fin 15;  n : i ≠ j;  c : ¬↑i < 9  ⊢ ((if s9 i = 0 then (DM m (Function.update (Function.update s9 j 0) i 1) f a).det else 0) + if ↑i < 9 then (DM m s9 (f ∘ ⇑(Equiv.swap i j)) a).det else 0) = 0 -/ simp [s9,c]
  --> i : Fin 15;  n : i ≠ j;  c : ↑i < 9
  --> ⊢ ((if s9 i = 0 then (DM m (Function.update (Function.update s9 j 0) i 1) f a).det else 0) + if ↑i < 9 then (DM m s9 (f ∘ ⇑(Equiv.swap i j)) a).det else 0) = 0
  rw [if_pos c,if_pos (show s9 i = 0 from if_pos c)]
  --> ⊢ (DM m (Function.update (Function.update s9 j 0) i 1) f a).det + (DM m s9 (f ∘ ⇑(Equiv.swap i j)) a).det = 0
  have e : Function.update (Function.update s9 j 0) i 1 = s9 ∘ Equiv.swap i j := by rw [Equiv.comp_swap_eq_update]; /-> ⊢ Function.update (Function.update s9 j 0) i 1 = Function.update (Function.update s9 j (s9 i)) i (s9 j) -/ simp [s9,c,hj.not_gt]
  rw [e,show DM m (s9 ∘ Equiv.swap i j) f a = (DM m s9 (f ∘ Equiv.swap i j) a).submatrix (Equiv.swap i j) id by ext; simp [DM],Matrix.det_permute,Equiv.Perm.sign_swap n]; /-> ⊢ ↑↑(-1) * (DM m s9 (f ∘ ⇑(Equiv.swap i j)) a).det + (DM m s9 (f ∘ ⇑(Equiv.swap i j)) a).det = 0 -/ simp
lemma dot0 {M v} (h : dot M v v = 0) (u) : dot M u v = 0 := by
  rw [dot_apply] at *; /-> h : ∑ A ∈ (range M).powerset, v A * v A = 0  ⊢ ∑ A ∈ (range M).powerset, u A * v A = 0 -/ exact sum_eq_zero fun A a => by rw [(sum_mul_self_eq_zero_iff _ _).1 h A a,mul_zero]
end W
end
end

-- Module Upper
def Upper.Facts : Prop :=
  ((Numerics.«tot» (0 : ℕ)) < (0 : ℝ)) ∧
  ((Numerics.«tot» (1 : ℕ)) = (0 : ℝ)) ∧
  (∀ «I» : ℕ, «I» < Numerics.«NDet» → ((∀ «i» : ℕ, «i» < (14 : ℕ) → ((Numerics.«oc» «I» «i») < (Numerics.«oc» «I» («i» + (1 : ℕ))))) ∧ ((∀ «i» : ℕ, «i» < (15 : ℕ) → (((Numerics.«oc» «I» «i») < ((2 : ℕ) * Numerics.«MU»)) ∧ (((Numerics.«oc» «I» «i») / Numerics.«MU») = (if («i» < (9 : ℕ)) then (0 : ℕ) else (1 : ℕ))))) ∧ (((∑ «i» ∈ Finset.range (15 : ℕ), (Numerics.«parU» ((Numerics.«oc» «I» «i») % Numerics.«MU»))) % (2 : ℕ)) = (0 : ℕ))))) ∧
  True
section
noncomputable section
namespace W
open Finset QM Numerics
open CI
attribute [local irreducible] mis
set_option maxHeartbeats 200000
def oa (I : ℕ) (i : Fin 15) := oc I i
lemma skp_eq {n} (i : Fin (n+1)) (j : Fin n) : skp i j = (i.succAbove j).val := by
  simp only [skp,Fin.succAbove,Fin.lt_def,Fin.val_castSucc]; split_ifs <;> rfl
lemma eqr {e f g : ℕ → ℕ} (h : ∀ n, e n = if n = 0 then 1 else if f (n-1) = g (n-1) ∧ e (n-1) = 1 then 1 else 0) (n) : e n = 1 ↔ ∀ i : Fin n, f i = g i := by
  induction n with
  --> ⊢ e 0 = 1 ↔ ∀ (i : Fin 0), f ↑i = g ↑i
  | zero => rw [h]; /-> ⊢ (if 0 = 0 then 1 else if f (0 - 1) = g (0 - 1) ∧ e (0 - 1) = 1 then 1 else 0) = 1 ↔ ∀ (i : Fin 0), f ↑i = g ↑i -/ simp
  --> ih : e n = 1 ↔ ∀ (i : Fin n), f ↑i = g ↑i  ⊢ e (n + 1) = 1 ↔ ∀ (i : Fin (n + 1)), f ↑i = g ↑i
  | succ n ih => rw [h,if_neg (by omega),one_if,Fin.forall_fin_succ']; /-> ⊢ f (n + 1 - 1) = g (n + 1 - 1) ∧ e (n + 1 - 1) = 1 ↔ (∀ (i : Fin n), f ↑i.castSucc = g ↑i.castSucc) ∧ f ↑(Fin.last n) = g ↑(Fin.last n) -/ simp [ih,and_comm]
lemma eq0i (I J) : eq0 15 I J = 1 ↔ oa I = oa J := (eqr (e := (eq0 · I J)) (f := oc I) (g := oc J) (fun n => by rw [eq0]) 15).trans funext_iff.symm
lemma eq1i (I J) (i k : Fin 15) : eq1 14 I J i k = 1 ↔ oa I ∘ i.succAbove = oa J ∘ k.succAbove := by
  rw [eqr (e := (eq1 · I J i k)) (f := fun n => oc I (skp i n)) (g := fun n => oc J (skp k n)) (fun n => by rw [eq1]),funext_iff]; simp only [skp_eq]; /-> ⊢ (∀ (i_1 : Fin 14), oc I ↑(i.succAbove i_1) = oc J ↑(k.succAbove i_1)) ↔ ∀ (x : Fin 14), (oa I ∘ i.succAbove) x = (oa J ∘ k.succAbove) x -/ rfl
lemma eq2i (I J) (i k : Fin 15) (j l : Fin 14) : eq2 13 I J i j k l = 1 ↔ (oa I ∘ i.succAbove) ∘ j.succAbove = (oa J ∘ k.succAbove) ∘ l.succAbove := by
  rw [eqr (e := (eq2 · I J i j k l)) (f := fun n => oc I (skp i (skp j n))) (g := fun n => oc J (skp k (skp l n))) (fun n => by rw [eq2]),funext_iff]; simp only [skp_eq]; /-> ⊢ (∀ (i_1 : Fin 13), oc I ↑(i.succAbove (j.succAbove i_1)) = oc J ↑(k.succAbove (l.succAbove i_1))) ↔ ∀ (x : Fin 13), ((oa I ∘ i.succAbove) ∘ j.succAbove) x = ((oa J ∘ k.succAbove) ∘ l.succAbove) x -/ rfl
lemma mis0 (J k) : mis J (oa J k) = 0 := by rw [mis]; /-> ⊢ (if (∑ k_1 ∈ range 15, if oc J k_1 = oa J k then 1 else 0) = 0 then 1 else 0) = 0 -/ exact if_neg fun h => by simpa [oa] using sum_eq_zero_iff.1 h k (mem_range.2 k.2)
lemma oal (u : Upper.Facts) {I} (h : I < NDet) (i) : oa I i < 2*MU := ((u.2.2.1 I h).2.1 i i.2).1
lemma oas (u : Upper.Facts) {I} (h : I < NDet) (i) : oa I i/MU = s9 i := ((u.2.2.1 I h).2.1 i i.2).2
lemma oam (u : Upper.Facts) {I} (h : I < NDet) : StrictMono (oa I) := Fin.strictMono_iff_lt_succ.2 fun i => (u.2.2.1 I h).1 i i.2
def OPG (M) (a : ℝ) (b c) (u v : Vec) := a*dot (2*M) u v+op1 (2*M) b u v+op2 (2*M) c u v
lemma OPe (M a b c u v) : OPG M a b c u v = a*dot (2*M) u v+op1 (2*M) b u v+op2 (2*M) c u v := by rw [OPG]
lemma OPG1 (M) {a : ℝ} {b : ℕ → ℕ → ℝ} {c : ℕ → ℕ → ℕ → ℕ → ℝ} (h : a = 0) (k : b = fun p q => if p = q ∧ M ≤ p then 1 else 0) (l : c = fun p q r s => if p = M+s ∧ q = M+r then -1 else 0) (u v) : OPG M a b c u v = dot (2*M) (Sp M u) (Sp M v) := by rw [OPe,h,k,l,Sp_dot,zero_mul,zero_add]
lemma elm_eq (u : Upper.Facts) {I J} (a : I < NDet) (b : J < NDet) (m) : OPG MU (w0 m) (w1 m) (w2 m) (ket (oa I)) (ket (oa J)) = if 2 < nmis I J then 0 else elm m I J (nmis I J) := by
  rw [OPe,dk (oal u a) (oam u a) (oam u b),op1k (oal u a) (oal u b) (oam u a) (oam u b),op2k (oal u a) (oal u b) (oam u a) (oam u b)]
  --> ⊢ (((w0 m * if oa I = oa J then 1 else 0) + ∑ i, ∑ k, if oa I ∘ i.succAbove = oa J ∘ k.succAbove then (-1) ^ (↑i + ↑k) * w1 m (oa I i) (oa J k) else 0) + ∑ i, ∑ j, ∑ k, ∑ l, if (oa I ∘ i.succAbove) ∘ j.succAbove = (oa J ∘ k.succAbove) ∘ l.succAbove then (-1) ^ (↑i + ↑j + ↑k + ↑l) * w2 m (oa I i) (oa J k) (oa I (i.succAbove j)) (oa J (k.succAbove l)) else 0) = …
  have n : nmis I J = ∑ i, mis J (oa I i) := by rw [nmis,sum_range]; /-> ⊢ ∑ i, mis J (oc I ↑i) = ∑ i, mis J (oa I i) -/ simp only [oa]
  have n0 (h : oa I = oa J) : nmis I J = 0 := by simp [n,h,mis0]
  have n1 {i k : Fin 15} (h : oa I ∘ i.succAbove = oa J ∘ k.succAbove) : nmis I J = mis J (oc I i) := by
    simp only [funext_iff,Function.comp] at h; rw [n,Fin.sum_univ_succAbove _ i]; /-> h : ∀ (x : Fin 14), oa I (i.succAbove x) = oa J (k.succAbove x)  ⊢ mis J (oa I i) + ∑ i_1, mis J (oa I (i.succAbove i_1)) = mis J (oc I ↑i) -/ rw [sum_eq_zero fun x _ => by rw [h,mis0],add_zero,oa]
  have n2 {i k : Fin 15} {j l : Fin 14} (h : (oa I ∘ i.succAbove) ∘ j.succAbove = (oa J ∘ k.succAbove) ∘ l.succAbove) : nmis I J = mis J (oc I i)+mis J (oc I (i.succAbove j)) := by
    simp only [funext_iff,Function.comp] at h; /-> h : ∀ (x : Fin 13), oa I (i.succAbove (j.succAbove x)) = oa J (k.succAbove (l.succAbove x)) -/ rw [n,Fin.sum_univ_succAbove _ i,Fin.sum_univ_succAbove _ j,sum_eq_zero fun x _ => by rw [h,mis0],add_zero,oa,oa]
  have le (p) : mis J p ≤ 1 := by unfold mis; /-> ⊢ (if (∑ k ∈ range 15, if oc J k = p then 1 else 0) = 0 then 1 else 0) ≤ 1 -/ split_ifs <;> omega
  by_cases c : 2 < nmis I J
  --> c : 2 < nmis I J
  · rw [if_pos c,if_neg fun h => by have := n0 h; omega,sum_eq_zero,sum_eq_zero]; /-> ⊢ w0 m * 0 + 0 + 0 = 0 -/ simp
    --> ⊢ ∀ x ∈ univ, (∑ j, ∑ k, ∑ l, if (oa I ∘ x.succAbove) ∘ j.succAbove = (oa J ∘ k.succAbove) ∘ l.succAbove then (-1) ^ (↑x + ↑j + ↑k + ↑l) * w2 m (oa I x) (oa J k) (oa I (x.succAbove j)) (oa J (k.succAbove l)) else 0) = 0
    · exact fun i _ => sum_eq_zero fun j _ => sum_eq_zero fun k _ => sum_eq_zero fun l _ => if_neg fun h => c.not_ge ((n2 h).trans_le (add_le_add (le _) (le _)))
    --> ⊢ ∀ x ∈ univ, (∑ k, if oa I ∘ x.succAbove = oa J ∘ k.succAbove then (-1) ^ (↑x + ↑k) * w1 m (oa I x) (oa J k) else 0) = 0
    · exact fun i _ => sum_eq_zero fun k _ => if_neg fun h => c.not_ge ((n1 h).trans_le ((le _).trans one_le_two))
  --> c : ¬2 < nmis I J
  rw [if_neg c]; unfold elm; simp only [sum_range,eq0i,eq1i,eq2i,skp_eq]
  refine congrArg₂ _ (congrArg₂ _ (by simp) (sc1 fun i _ => ?_)) (sc1 fun i _ => sc1 fun j _ => ?_)
  --> i : Fin (14 + 1);  x✝ : i ∈ univ
  --> ⊢ (∑ k, …) = if nmis I J = mis J (oc I ↑i) then ∑ x, if oa I ∘ i.succAbove = oa J ∘ x.succAbove then (-1) ^ (↑i + ↑x) * w1 m (oc I ↑i) (oc J ↑x) else 0 else 0
  · split_ifs with h; rfl; /-> h : ¬nmis I J = mis J (oc I ↑i)  ⊢ (∑ k, if oa I ∘ i.succAbove = oa J ∘ k.succAbove then (-1) ^ (↑i + ↑k) * w1 m (oa I i) (oa J k) else 0) = 0 -/ exact sum_eq_zero fun k _ => if_neg (mt n1 h)
  --> i : Fin (13 + 2);  x✝¹ : i ∈ univ;  j : Fin (13 + 1);  x✝ : j ∈ univ
  --> ⊢ (∑ k, …) = if nmis I J = mis J (oc I ↑i) + mis J (oc I ↑(i.succAbove j)) then ∑ x, ∑ x_1, if (oa I ∘ i.succAbove) ∘ j.succAbove = (oa J ∘ x.succAbove) ∘ x_1.succAbove then (-1) ^ (↑i + ↑j + ↑x + ↑x_1) * w2 m (oc I ↑i) (oc J ↑x) (oc I ↑(i.succAbove j)) (oc J ↑(x.succAbove x_1)) else 0 else 0
  · split_ifs with h; rfl; /-> h : ¬nmis I J = mis J (oc I ↑i) + mis J (oc I ↑(i.succAbove j))  ⊢ (∑ k, ∑ l, if (oa I ∘ i.succAbove) ∘ j.succAbove = (oa J ∘ k.succAbove) ∘ l.succAbove then (-1) ^ (↑i + ↑j + ↑k + ↑l) * w2 m (oa I i) (oa J k) (oa I (i.succAbove j)) (oa J (k.succAbove l)) else 0) = 0 -/ exact sum_eq_zero fun k _ => sum_eq_zero fun l _ => if_neg (mt n2 h)
lemma tot_eq (u : Upper.Facts) (m) : tot m = ∑ I ∈ range NDet, ∑ J ∈ range NDet, cf I*OPG MU (w0 m) (w1 m) (w2 m) (ket (oa I)) (ket (oa J))*cf J := by
  unfold tot; refine sr fun I a => sr fun J b => ?_
  --> I : ℕ;  a : I < NDet;  J : ℕ;  b : J < NDet
  --> ⊢ (if 2 < nmis I J then 0 else cf I * elm m I J (nmis I J) * cf J) = …
  rw [elm_eq u a b]; /-> ⊢ … = (cf I * if 2 < nmis I J then 0 else elm m I J (nmis I J)) * cf J -/ split_ifs <;> simp
def SD (I) := slater 9 fun i => fU (oa I i%MU)
def Phi (x : Config 15) := ∑ I ∈ range NDet, cf I*SD I x
lemma tSD (I) : Trial (SD I) := trial_slater fun _ => tfU _
lemma slm {N up} {φ : Fin N → Space → ℝ} {x A} (h : (Matrix.of fun i k => sameSpin up i k*φ k (x i)) = A) : slater up φ x = A.det/√(Slater.count N up) := by subst h; /-> ⊢ slater up φ x = (Matrix.of fun i k => sameSpin up i k * φ k (x i)).det / √(Slater.count N up) -/ rfl
lemma spinG (M n) (cf : ℕ → ℝ) (f : ℕ → Space → ℝ) (o : ℕ → Fin 15 → ℕ) (hl : ∀ I < n, ∀ i, o I i < 2*M) (hs : ∀ I < n, ∀ i, o I i/M = s9 i) (z : ∀ w, dot (2*M) w (∑ I ∈ range n, cf I•Sp M (ket (o I))) = 0) : PureSpin 9 fun x => ∑ I ∈ range n, cf I*slater 9 (fun i => f (o I i%M)) x := fun j hj x => by
  --> ⊢ (fun x => ∑ I ∈ range n, cf I * slater 9 (fun i => f (o I i % M)) x) x = ∑ i with ↑i < 9, (fun x => ∑ I ∈ range n, cf I * slater 9 (fun i => f (o I i % M)) x) (x ∘ ⇑(Equiv.swap i j))
  obtain ⟨w,h⟩ := raise9 M (fun i p => f p (x i)) j hj
  --> w : Vec
  --> h : ∀ (a : Fin 15 → ℕ), (∀ (i : Fin 15), a i < 2 * M) → (DM M s9 (fun i p => f p (x i)) a).det = ((dot (2 * M)) w) ((Sp M) (ket a)) + ∑ i with ↑i < 9, (DM M s9 ((fun i p => f p (x i)) ∘ ⇑(Equiv.swap i j)) a).det
  have e (I) (a : I < n) (x) : slater 9 (fun i => f (o I i%M)) x = (DM M s9 (fun i p => f p (x i)) (o I)).det/√(Slater.count 15 9) := by
    apply slm; ext i k
    --> i k : Fin 15
    --> ⊢ Matrix.of (fun i k => sameSpin 9 i k * f (o I k % M) (x i)) i k = DM M s9 (fun i p => f p (x i)) (o I) i k
    simp only [DM,Matrix.of_apply,hs I a,s9,sameSpin]; /-> ⊢ (if ↑i < 9 ↔ ↑k < 9 then 1 else 0) * f (o I k % M) (x i) = if (if ↑i < 9 then 0 else 1) = if ↑k < 9 then 0 else 1 then f (o I k % M) (x i) else 0 -/ by_cases p : i.val < 9 <;> by_cases q : k.val < 9 <;> simp only [p,q] <;> simp
  have := congrArg (·/√(Slater.count 15 9)) (z w); simp only [zero_div,map_sum,sum_div] at this
  --> this : ∑ i ∈ range n, ((dot (2 * M)) w) (cf i • (Sp M) (ket (o i))) / √(Slater.count 15 9) = 0
  beta_reduce; rw [sum_comm,← sub_eq_zero,← sum_sub_distrib]; refine Eq.trans (sr fun I a => ?_) this
  --> I : ℕ;  a : I < n
  --> ⊢ … - ∑ x_1 with ↑x_1 < 9, cf I * slater 9 (fun i => f (o I i % M)) (x ∘ ⇑(Equiv.swap x_1 j)) = ((dot (2 * M)) w) (cf I • (Sp M) (ket (o I))) / √(Slater.count 15 9)
  simp only [e I a,h _ (hl I a),← mul_sum,← sum_div,map_smul,smul_eq_mul,Function.comp_def]; /-> ⊢ cf I * ((((dot (2 * M)) w) ((Sp M) (ket (o I))) + ∑ x_1 with ↑x_1 < 9, (DM M s9 (fun x_2 p => f p (x ((Equiv.swap x_1 j) x_2))) (o I)).det) / √(Slater.count 15 9)) - cf I * ((∑ x_1 with ↑x_1 < 9, (DM M s9 (fun x_2 p => f p (x ((Equiv.swap x_1 j) x_2))) (o I)).det) / √(Slater.count 15 9)) = cf I * ((dot (2 * M)) w) ((Sp M) (ket (o I))) / √(Slater.count 15 9) -/ ring
lemma dsum (M n) (c : ℕ → ℝ) (v : ℕ → Vec) : dot M (∑ I ∈ range n, c I•v I) (∑ I ∈ range n, c I•v I) = ∑ I ∈ range n, ∑ J ∈ range n, c I*dot M (v I) (v J)*c J := by
  rw [map_sum (dot _),LinearMap.sum_apply]; refine sr fun I _ => ?_
  --> I : ℕ;  x✝ : I < n
  --> ⊢ ((dot M) (c I • v I)) (∑ I ∈ range n, c I • v I) = ∑ J ∈ range n, c I * ((dot M) (v I)) (v J) * c J
  rw [map_sum]; /-> ⊢ ∑ x ∈ range n, ((dot M) (c I • v I)) (c x • v x) = ∑ J ∈ range n, c I * ((dot M) (v I)) (v J) * c J -/ exact sr fun J _ => by simp; /-> J : ℕ;  x✝ : J < n  ⊢ c J * (c I * ((dot M) (v I)) (v J)) = c I * ((dot M) (v I)) (v J) * c J -/ ring
lemma OP1 (u v) : OPG MU (w0 1) (w1 1) (w2 1) u v = dot (2*MU) (Sp MU u) (Sp MU v) := by
  have a : w0 1 = 0 := by simp [w0]
  have b : w1 1 = fun p q => if p = q ∧ MU ≤ p then 1 else 0 := by ext; /-> x✝¹ x✝ : ℕ  ⊢ w1 1 x✝¹ x✝ = if x✝¹ = x✝ ∧ MU ≤ x✝¹ then 1 else 0 -/ simp [w1]
  have c : w2 1 = fun p q r s => if p = MU+s ∧ q = MU+r then -1 else 0 := by ext; /-> x✝³ x✝² x✝¹ x✝ : ℕ  ⊢ w2 1 x✝³ x✝² x✝¹ x✝ = if x✝³ = MU + x✝ ∧ x✝² = MU + x✝¹ then -1 else 0 -/ simp [w2]
  exact OPG1 MU a b c u v
lemma z1 (u : Upper.Facts) : tot 1 = 0 := u.2.1
lemma z2 (M n) (c : ℕ → ℝ) (v : ℕ → Vec) {B : Vec → Vec → ℝ} (h : ∀ u v, B u v = dot (2*M) (Sp M u) (Sp M v)) (z : ∑ I ∈ range n, ∑ J ∈ range n, c I*B (v I) (v J)*c J = 0) : ∀ w, dot (2*M) w (∑ I ∈ range n, c I•Sp M (v I)) = 0 :=
  dot0 (by rw [dsum]; /-> ⊢ ∑ I ∈ range n, ∑ J ∈ range n, c I * ((dot (2 * M)) ((Sp M) (v I))) ((Sp M) (v J)) * c J = 0 -/ simpa only [h] using z)
lemma z3 : Phi = fun x => ∑ I ∈ range NDet, cf I*slater 9 (fun i => fU (oa I i%MU)) x := by
  funext x; rw [Phi]; /-> x : Config 15  ⊢ ∑ I ∈ range NDet, cf I * SD I x = ∑ I ∈ range NDet, cf I * slater 9 (fun i => fU (oa I i % MU)) x -/ exact sr fun _ _ => by rw [SD]
lemma z4 (M n) (cf : ℕ → ℝ) (f : ℕ → Space → ℝ) (o : ℕ → Fin 15 → ℕ) (hl : ∀ I < n, ∀ i, o I i < 2*M) (hs : ∀ I < n, ∀ i, o I i/M = s9 i) {B : Vec → Vec → ℝ} (h : ∀ u v, B u v = dot (2*M) (Sp M u) (Sp M v)) (z : ∑ I ∈ range n, ∑ J ∈ range n, cf I*B (ket (o I)) (ket (o J))*cf J = 0) : PureSpin 9 fun x => ∑ I ∈ range n, cf I*slater 9 (fun i => f (o I i%M)) x :=
  spinG M n cf f o hl hs (z2 M n cf _ h z)
lemma spinP (u : Upper.Facts) : PureSpin 9 Phi := by
  rw [z3]; /-> ⊢ PureSpin 9 fun x => ∑ I ∈ range NDet, cf I * slater 9 (fun i => fU (oa I i % MU)) x -/ exact z4 MU NDet cf fU oa (fun _ => oal u) (fun _ => oas u) OP1 ((tot_eq u 1).symm.trans (z1 u))
lemma signP (k : Orbs.Facts) (u : Upper.Facts) : HasSign (fun r => !₂[r 0,r 1,-r 2]) 1 Phi := fun x => by
  --> ⊢ Phi ((fun r => !₂[r.ofLp 0, r.ofLp 1, -r.ofLp 2]) ∘ x) = 1 * Phi x
  rw [one_mul]; unfold Phi; refine sr fun I a => congrArg _ ?_
  --> I : ℕ;  a : I < NDet  ⊢ SD I ((fun r => !₂[r.ofLp 0, r.ofLp 1, -r.ofLp 2]) ∘ x) = SD I x
  rw [SD,slater_comp (t := fun i => (-1)^parU (oa I i%MU)) fun i y => by rw [← mir_eq]; exact pfU k _ y,prod_pow_eq_pow_sum,Even.neg_one_pow,one_mul]
  --> ⊢ Even (∑ i, parU (oa I i % MU))
  have := (u.2.2.1 I a).2.2; rw [sum_range] at this; /-> this : (∑ i, parU (oc I ↑i % MU)) % 2 = 0 -/ exact Nat.even_iff.2 this
lemma orbU (k : Orbs.Facts) : CI.SpinOrbitals (2*MU) (·/MU) fun p => fU (p%MU) := by
  have f := k.2.2.1
  --> f : ∀ i < MU, 0 < WU i i ∧ ∀ a < nU, zpU a % 2 = parU i ∨ CU i a = 0
  have o := orbitals_of_gramSchmidt (n := MU) (M := nU) (U := CU) (fun p _ => tbU p) SU CV WU (fun p _ q _ => ovl_eq (opU p) _) (fun j _ i _ => by rw [WU]; rfl) (fun i p => by rw [CU]) fun i h => (f i h).1
  --> o : Orbitals MU (combine nU bU CU)
  have e (p) (h : p < MU) : fU p = combine nU bU CU p := funext fun x => by
    --> p : ℕ;  h : p < MU;  x : Space  ⊢ fU p x = combine nU bU CU p x
    unfold fU combine; refine sr fun a ha => ?_
    --> a : ℕ;  ha : a < nU  ⊢ CmU p a * bU a x = CU p a * bU a x
    rcases (f p h).2 a ha with c|c <;> simp [CmU,c]
  have l (p) : p%MU < MU := Nat.mod_lt _ (by decide)
  refine ⟨fun _ _ => tfU _,fun p _ q _ s => ?_⟩
  --> p : ℕ;  x✝¹ : p < 2 * MU;  q : ℕ;  x✝ : q < 2 * MU;  s : p / MU = q / MU
  --> ⊢ ∫ (y : Space), fU (p % MU) y * fU (q % MU) y = if p = q then 1 else 0
  simp only [e _ (l _),o.overlap _ (l p) _ (l q)]; /-> ⊢ (if p % MU = q % MU then 1 else 0) = if p = q then 1 else 0 -/ exact if_congr (by simp only [MU] at s ⊢; omega) rfl rfl
lemma enP (h : Ints.Facts) (k : Orbs.Facts) (u : Upper.Facts) : (molecule 15 9 nuclei).energy Phi < eup 0*∫ x, Phi x^2 := by
  have E := elements_molecule 15 9 nuclei; simp only [Vn_eq,ENN_eq] at E
  --> E : Elements (form (molecule 15 9 nuclei)) ENN (form₁ fun y => -Vn y) fun ρ σ => ∫ (y : Space) (z : Space), ρ y * σ z / ‖y - z‖
  have O := elements_overlap (N := 15)
  --> O : Elements (fun φ ψ => ∫ (x : Config 15), φ x * ψ x) 1 0 0
  have a : form _ Phi Phi = _ := E.sums (range NDet) cf cf SD SD (fun _ _ => tSD _) fun _ _ => tSD _
  --> a : form (molecule 15 9 nuclei) Phi Phi = ∑ i ∈ range NDet, ∑ j ∈ range NDet, cf i * form (molecule 15 9 nuclei) (SD i) (SD j) * cf j
  have b : ∫ x, Phi x*Phi x = _ := O.sums (range NDet) cf cf SD SD (fun _ _ => tSD _) fun _ _ => tSD _
  --> b : ∫ (x : Config 15), Phi x * Phi x = ∑ i ∈ range NDet, ∑ j ∈ range NDet, (cf i * ∫ (x : Config 15), SD i x * SD j x) * cf j
  have h1 (p q) : form₁ (fun y => -Vn y) (fU p) (fU q) = hU p q := by
    refine (E.one_combine (M := nU) (U := CmU) (V := CmU) (fun p _ => tbU p) p q).trans (sr fun a _ => sr fun b _ => ?_)
    --> a : ℕ;  x✝¹ : a < nU;  b : ℕ;  x✝ : b < nU
    --> ⊢ CmU p a * form₁ (fun y => -Vn y) (bU a) (bU b) * CmU q b = CmU p a * hP a b * CmU q b
    rw [form₁_eq (by fun_prop) (tbU a) (tbU b),hP,← kin_eq (opU a),← nuc_eq (opU a) (opU b)]
    --> ⊢ CmU p a * (∑ k, (∫ (x : Space), pd (unit k) (bU a) x * pd (unit k) (bU b) x) / 2 + ∫ (x : Space), -Vn x * (bU a x * bU b x)) * CmU q b = CmU p a * (KK (pr (oU + a)) (pr (oU + b)) / 2 - ∫ (x : Space), Vn x * (pr (oU + a) x * pr (oU + b) x)) * CmU q b
    simp only [KK,bU,sum_div,neg_mul,integral_neg,sub_eq_add_neg]
  have h2 (p q r s) : ∫ y, ∫ z, (fU p*fU q) y*(fU r*fU s) z/‖y-z‖ = moU p q r s := by rw [moU_eq h k,← J_C]; /-> ⊢ J KC (fU p * fU q) (fU r * fU s) = J (KM 2) (fU p * fU q) (fU r * fU s) -/ rfl
  rw [← sub_neg]; refine lt_of_eq_of_lt ?_ u.1
  --> ⊢ (molecule 15 9 nuclei).energy Phi - eup 0 * ∫ (x : Config 15), Phi x ^ 2 = tot 0
  simp only [sq]; rw [← form_self,a,b,tot_eq u]; simp only [mul_sum,← sum_sub_distrib]; refine sr fun I i => sr fun J j => ?_
  --> I : ℕ;  i : I < NDet;  J : ℕ;  j : J < NDet
  --> ⊢ cf I * form (molecule 15 9 nuclei) (SD I) (SD J) * cf J - eup 0 * ((cf I * ∫ (x : Config 15), SD I x * SD J x) * cf J) = cf I * OPG MU (w0 0) (w1 0) (w2 0) (ket (oa I)) (ket (oa J)) * cf J
  have l (I) (i : I < NDet) : Lists (2*MU) 9 (·/MU) (oa I) := ⟨oal u i,oas u i⟩
  unfold SD; rw [element_ket E (orbU k) (l I i) (l J j),element_ket O (orbU k) (l I i) (l J j)]
  simp only [h1,h2]; simp only [CI.element,OPe,op1,op2,w0,w1,w2,if_true,Pi.zero_apply,ite_self,zero_mul,sum_const_zero,sum_div,mul_div_right_comm,ite_div,zero_div]; ring
lemma both (h : Ints.Facts) (k : Orbs.Facts) (c : Cover.Facts) (r : Radial.Facts) (o : OneBody.Facts) (t : TwoBody.Facts) (u : Upper.Facts) : ELO ≤ quantity ∧ quantity < eup 0 := by
  have T : Trial Phi := .sum _ fun I _ => (tSD I).const_mul _
  have P : Pauli 9 Phi := fun i j a b x => by simp only [Phi,SD,pauli_slater _ i j a b x,mul_neg,sum_neg_distrib]
  have A : Admits states.Allowed Phi := ((smoothable_pauli 9).and ((smoothable_spin 9).and (smoothable_sign (g := fun r => !₂[r 0,r 1,-r 2]) 1 (by simp [Fin.sum_univ_three])))).admits T ⟨P,spinP u,signP k u⟩
  have e := enP h k u
  --> e : (molecule 15 9 nuclei).energy Phi < eup 0 * ∫ (x : Config 15), Phi x ^ 2
  have p : 0 < ∫ x, Phi x^2 := by
    refine (integral_nonneg fun _ => sq_nonneg _).lt_of_ne' fun z => ?_
    --> z : ∫ (x : Config 15), Phi x ^ 2 = 0  ⊢ False
    have a := (integral_eq_zero_iff_of_nonneg (fun _ => sq_nonneg _) (T.rapid.pow 2).integrable).1 z
    --> a : (fun x => Phi x ^ 2) =ᵐ[volume] 0
    have b := (Continuous.ae_eq_iff_eq volume (T.continuous.pow 2) continuous_const).1 a
    --> b : Phi ^ 2 = fun x => Real.zero✝
    have : Phi = fun _ => 0 := funext fun x => pow_eq_zero_iff (M₀ := ℝ) two_ne_zero |>.1 (congrFun b x)
    --> this : Phi = fun x => 0
    simp [this,Particles.energy,kinetic] at e
  have R : Regular states := (regular_molecule 15 9 nuclei).restrict A p fun t f g _ _ a b =>
    ⟨fun j hj x => by simp only [sum_add_distrib,← mul_sum,← a.1 j hj x,← b.1 j hj x],fun x => by simp only [a.2 x,b.2 x,one_mul]⟩
  exact ⟨R.le_groundEnergy_iff_states.2 fun _ => lower h k c r o t,R.groundEnergy_lt A e⟩
end W
end
end

-- Module Main
def Main.Facts : Prop :=
  ((-(62.87370 : ℝ)) ≤ Numerics.«ELO») ∧
  ((Numerics.«eup» (0 : ℕ)) ≤ (-(60.01263 : ℝ))) ∧
  True
theorem Facts.Ints (h : _root_.Facts) : Ints.Facts :=
  ⟨h.1, trivial⟩
theorem Facts.Orbs (h : _root_.Facts) : Orbs.Facts :=
  ⟨h.2.1, h.2.2.1, h.2.2.2.1, trivial⟩
theorem Facts.Cover (h : _root_.Facts) : Cover.Facts :=
  ⟨h.2.2.2.2.1, h.2.2.2.2.2.1, h.2.2.2.2.2.2.1, h.2.2.2.2.2.2.2.1, trivial⟩
theorem Facts.Radial (h : _root_.Facts) : Radial.Facts := …  -- left out, as it's much like another proof
theorem Facts.OneBody (h : _root_.Facts) : OneBody.Facts := …  -- left out, as it's much like another proof
theorem Facts.TwoBody (h : _root_.Facts) : TwoBody.Facts :=
  ⟨h.2.2.2.2.2.2.2.2.2.2.2.2.2.2.2.2.2.2.2.2.2.2.2.1, h.2.2.2.2.2.2.2.2.2.2.2.2.2.2.2.2.2.2.2.2.2.2.2.2.1, h.2.2.2.2.2.2.2.2.2.2.2.2.2.2.2.2.2.2.2.2.2.2.2.2.2.1, h.2.2.2.2.2.2.2.2.2.2.2.2.2.2.2.2.2.2.2.2.2.2.2.2.2.2.1, h.2.2.2.2.2.2.2.2.2.2.2.2.2.2.2.2.2.2.2.2.2.2.2.2.2.2.2.1, h.2.2.2.2.2.2.2.2.2.2.2.2.2.2.2.2.2.2.2.2.2.2.2.2.2.2.2.2.1, h.2.2.2.2.2.2.2.2.2.2.2.2.2.2.2.2.2.2.2.2.2.2.2.2.2.2.2.2.2.1, trivial⟩
theorem Facts.Upper (h : _root_.Facts) : Upper.Facts :=
  ⟨h.2.2.2.2.2.2.2.2.2.2.2.2.2.2.2.2.2.2.2.2.2.2.2.2.2.2.2.2.2.2.1, h.2.2.2.2.2.2.2.2.2.2.2.2.2.2.2.2.2.2.2.2.2.2.2.2.2.2.2.2.2.2.2.1, h.2.2.2.2.2.2.2.2.2.2.2.2.2.2.2.2.2.2.2.2.2.2.2.2.2.2.2.2.2.2.2.2.1, trivial⟩
theorem Facts.Main (h : _root_.Facts) : Main.Facts := …  -- left out, as it's much like another proof
section
theorem main : Facts → Claim (-62.87370) ∧ ¬Claim (-60.01263) := fun h => by
  --> ⊢ Claim (-62.87370) ∧ ¬Claim (-60.01263)
  have b := W.both h.Ints h.Orbs h.Cover h.Radial h.OneBody h.TwoBody h.Upper
  --> b : Numerics.ELO ≤ quantity ∧ quantity < Numerics.eup 0
  exact ⟨le_trans (le_trans (by norm_num) h.Main.1) b.1,not_le.2 (b.2.trans_le (h.Main.2.1.trans (by norm_num)))⟩
end
```
